# Energy of the cluster Li₃H₃ in a distorted geometry: bounds proved in Lean

## Problem

I want rigorous lower and upper bounds on the ground-state energy of the cluster Li₃H₃ in a distorted geometry, in hartree. It has 12 electrons, whose total spin is free. The Hamiltonian is the nonrelativistic Coulomb one, with fixed point nuclei, and the energy includes their repulsion. The Lean file below gives their positions in bohr.

## Result

The exact value is between -41.847353 and -24.013943. The bounds differ by 43% of the size of the lower one.

## The claim in Lean 4

```lean
import Mathlib

open MeasureTheory

abbrev Space := EuclideanSpace ℝ (Fin 3)

/-- `N` quantum particles: their masses, their potential energy, and a condition on their wave function. -/
structure Particles (N : ℕ) where
  mass : Fin N → ℝ
  potential : (Fin N → Space) → ℝ
  Allowed : ((Fin N → Space) → ℝ) → Prop

def Particles.IsState {N : ℕ} (S : Particles N) (ψ : (Fin N → Space) → ℝ) : Prop :=
  ContDiff ℝ (⊤ : ℕ∞) ψ ∧ HasCompactSupport ψ ∧ S.Allowed ψ ∧ ∫ x, ψ x ^ 2 = 1

noncomputable def kinetic {N : ℕ} (mass : Fin N → ℝ) (ψ : (Fin N → Space) → ℝ)
    (x : Fin N → Space) : ℝ :=
  ∑ i, ∑ k, fderiv ℝ ψ x (Pi.single i (EuclideanSpace.single k 1)) ^ 2 / (2 * mass i)

noncomputable def Particles.energy {N : ℕ} (S : Particles N) (ψ : (Fin N → Space) → ℝ) : ℝ :=
  ∫ x, (kinetic S.mass ψ x + S.potential x * ψ x ^ 2)

noncomputable def Particles.groundEnergy {N : ℕ} (S : Particles N) : ℝ :=
  sInf (S.energy '' {ψ | S.IsState ψ})

/-- The Pauli principle for electrons, of which the first `up` have spin up and the rest spin down. -/
def Pauli {N : ℕ} (up : ℕ) (ψ : (Fin N → Space) → ℝ) : Prop :=
  ∀ i j : Fin N, i ≠ j → (i.val < up ↔ j.val < up) → ∀ x, ψ (x ∘ Equiv.swap i j) = -ψ x

/-- The Coulomb energy of electrons at `x`, among nuclei given as (charge, position). -/
noncomputable def coulomb {N : ℕ} (nuclei : List (ℝ × Space)) (x : Fin N → Space) : ℝ :=
  ∑ i, ((∑ j ∈ Finset.Iio i, 1 / ‖x i - x j‖) - (nuclei.map fun n => n.1 / ‖x i - n.2‖).sum)

/-- The Coulomb repulsion of the nuclei, with each pair counted once. -/
noncomputable def nuclearRepulsion : List (ℝ × Space) → ℝ
  | [] => 0
  | n :: rest => (rest.map fun m => n.1 * m.1 / ‖n.2 - m.2‖).sum + nuclearRepulsion rest

/-- `N` electrons, `up` of them with spin up, among fixed nuclei. -/
noncomputable def molecule (N up : ℕ) (nuclei : List (ℝ × Space)) : Particles N where
  mass _ := 1
  potential x := coulomb nuclei x + nuclearRepulsion nuclei
  Allowed := Pauli up

/-- The same particles, with a further condition on their wave function. -/
def Particles.restrict {N : ℕ} (S : Particles N) (P : ((Fin N → Space) → ℝ) → Prop) : Particles N :=
  { S with Allowed := fun ψ => S.Allowed ψ ∧ P ψ }

/-- The same particles, with `V` added to their potential energy. -/
def Particles.perturb {N : ℕ} (S : Particles N) (V : (Fin N → Space) → ℝ) : Particles N :=
  { S with potential := fun x => S.potential x + V x }

/-- The energy levels, by the min-max principle. They are counted from 0, with multiplicity. -/
noncomputable def Particles.level {N : ℕ} (S : Particles N) (k : ℕ) : ℝ :=
  sInf {E | ∃ ψ : Fin (k + 1) → (Fin N → Space) → ℝ, ∀ c : Fin (k + 1) → ℝ, ∑ a, c a ^ 2 = 1 →
    S.IsState (∑ a, c a • ψ a) ∧ S.energy (∑ a, c a • ψ a) ≤ E}

noncomputable def mean {N : ℕ} (f ψ : (Fin N → Space) → ℝ) : ℝ :=
  ∫ x, f x * ψ x ^ 2

/-- The value of `A` in the ground state, or its least value if there are several: the lower limit of
`A ψ` as the energy of `ψ` tends to the lowest. -/
noncomputable def Particles.groundValue {N : ℕ} (S : Particles N) (A : ((Fin N → Space) → ℝ) → ℝ) : ℝ :=
  sSup {a | ∃ ε > 0, ∀ ψ, S.IsState ψ → S.energy ψ ≤ S.groundEnergy + ε → a ≤ A ψ}

noncomputable def nuclei : List (ℝ × Space) :=
  [(3, !₂[2.209, -1.043, -0.266]), (3, !₂[-0.002, 2.922, 3.861]), (3, !₂[-1.925, -2.156, 1.34]),
   (1, !₂[-1.284, 1.74, -6.76]), (1, !₂[-0.255, 2.804, -6.77]), (1, !₂[0.692, -3.714, -1.273])]

noncomputable def quantity : ℝ :=
  (molecule 12 6 nuclei).groundEnergy

def Claim (bound : ℝ) : Prop :=
  bound ≤ quantity
```

## Numerical facts

These assertions were checked in ball arithmetic. The proof assumes them, as the proposition `Facts` about exact real numbers, with their definitions in the namespace `Numerics`. A body of `...` stands for an array in the certificate.

```python
def al(a:Nat)->Real: ...
def ce(a:Nat,k:Nat)->Real: ...
def co(i:Nat,a:Nat)->Real: ...
def pa(i:Nat,a:Nat)->Real: ...
def ee(a:Nat)->Real: ...
def Z(a:Nat)->Real:
    return 3 if a<3 else 1
def sel(k:Nat,x:Real,y:Real,z:Real)->Real:
    return x if k==0 else y if k==1 else z
@table(6,3)
def R(a:Nat,k:Nat)->Real:
    return sel(k,2.209,-1.043,-0.266) if a==0 else sel(k,-0.002,2.922,3.861) if a==1 else sel(k,-1.925,-2.156,1.34) if a==2 else sel(k,-1.284,1.74,-6.76) if a==3 else sel(k,-0.255,2.804,-6.77) if a==4 else sel(k,0.692,-3.714,-1.273)
nr=sum(Z(a)*Z(b)/sqrt(sum((R(a,k)-R(b,k))**2 for k in range(3))) if a<b else 0 for a in range(6) for b in range(6))
def O(a:Real,b:Real,r:Real)->Real:
    return sqrt(pi/(a+b))**3*exp(-(a*b/(a+b))*r)
def Bo(p:Real,r:Real)->Real:
    return 2*pi/p*boys(0,p*r)
def dd(a:Nat,b:Nat)->Real:
    return sum((ce(a,k)-ce(b,k))**2 for k in range(3))
@table(42,42)
def S(a:Nat,b:Nat)->Real:
    return O(al(a),al(b),dd(a,b))
@table(42,42)
def K(a:Nat,b:Nat)->Real:
    return exp(-(al(a)*al(b)/(al(a)+al(b)))*dd(a,b))
@table(42,42,3)
def P(a:Nat,b:Nat,k:Nat)->Real:
    return (al(a)*ce(a,k)+al(b)*ce(b,k))/(al(a)+al(b))
@table(7,6,42)
def M(n:Nat,i:Nat,c:Nat)->Real:
    @table(6,42)
    def m(j:Nat,a:Nat)->Real:
        return 0 if n==0 else M(n-1,j,a)
    @table(6)
    def t(j:Nat)->Real:
        return sum(co(i,a)*m(j,b)*S(a,b) for a in range(42) for b in range(42))
    @table(42)
    def v(a:Nat)->Real:
        return co(i,a)-sum(t(j)*m(j,a) for j in range(i))
    return m(i,c) if i+1<n else v(c)/sqrt(sum(v(a)*v(b)*S(a,b) for a in range(42) for b in range(42)))
assert all(0<sum(M(i+1,i,a)*M(i+1,i,b)*S(a,b) for a in range(42) for b in range(42)) for i in range(6))
def T(a:Nat,b:Nat,k:Nat)->Real:
    return 4*al(a)*al(b)*S(a,b)*(1/(2*(al(a)+al(b)))+(P(a,b,k)-ce(a,k))*(P(a,b,k)-ce(b,k)))
def A(a:Nat,b:Nat,c:Nat)->Real:
    return K(a,b)*Bo(al(a)+al(b),sum((P(a,b,k)-R(c,k))**2 for k in range(3)))
@table(42,42,42,42)
def ER(a:Nat,b:Nat,c:Nat,d:Nat)->Real:
    p=al(a)+al(b)
    q=al(c)+al(d)
    return K(a,b)*K(c,d)*(sqrt(pi/(p+q))**3*Bo(p*q/(p+q),sum((P(a,b,k)-P(c,d,k))**2 for k in range(3))))
def J(i:Nat,j:Nat,k:Nat,l:Nat)->Real:
    return sum(M(6,i,a)*M(6,j,b)*sum(M(6,k,c)*M(6,l,d)*ER(a,b,c,d) for c in range(42) for d in range(42)) for a in range(42) for b in range(42))
def TT(i:Nat,j:Nat,k:Nat)->Real:
    return sum(M(6,i,a)*M(6,j,b)*T(a,b,k) for a in range(42) for b in range(42))
def AA(i:Nat,j:Nat,k:Nat)->Real:
    return sum(M(6,i,a)*M(6,j,b)*A(a,b,k) for a in range(42) for b in range(42))
def H1(i:Nat)->Real:
    return sum(TT(i%6,i%6,k) for k in range(3))/2-sum(Z(k)*AA(i%6,i%6,k) for k in range(6))
def H2(i:Nat,j:Nat)->Real:
    return J(i%6,i%6,j%6,j%6)-(J(i%6,j%6,j%6,i%6) if i//6==j//6 else 0)
@table(20,6)
def X(i:Nat,a:Nat)->Real:
    return exp(pa(i,a))
def W(r:Real)->Real:
    return sum(X(4,m)*O(X(5,m),X(5,m),r**2) for m in range(6))
def U(a:Nat,r:Real)->Real:
    return sum(X(4,m)*(X(6+m,a)*O(X(5,m),X(12+m,a),r**2)) for m in range(6))
cc=sum(X(4,m)*sum(X(6+m,a)*X(6+m,b)*O(X(12+m,a),X(12+m,b),sum((R(a,k)-R(b,k))**2 for k in range(3))) for a in range(6) for b in range(6)) for m in range(6))
def Q(a:Nat,s:Real)->Real:
    return X(1,a)/(X(2,a)*(s+X(2,a)))+X(1,a)/(s+X(2,a))**2/2+(X(0,a)+X(1,a)/(s+X(2,a)))**2/2
def ph(a:Nat,s:Real)->Real:
    return exp(pa(3,a)-X(0,a)*s-X(1,a)*log(s+X(2,a)))
def eta(a:Nat)->Real:
    return X(0,a)+X(1,a)/X(2,a)-Z(a)
def cell(x:Real,y:Real,z:Real,h:Real)->Nat:
    @table(6)
    def d(a:Nat)->Real:
        return sqrt(sum((sel(k,x,y,z)-R(a,k))**2 for k in range(3)))
    def lo(a:Nat)->Real:
        return max(0,d(a)-1.74*h)
    def hi(a:Nat)->Real:
        return d(a)+1.74*h+0.000001
    @table(6)
    def f(a:Nat)->Real:
        return ph(a,hi(a))
    @table(6)
    def g(a:Nat)->Real:
        return ph(a,lo(a))
    @table(6)
    def zz(a:Nat)->Real:
        return Z(a) if 0.03<lo(a) else 0
    @table(6)
    def u(a:Nat)->Real:
        return U(a,hi(a))-(Z(a)/lo(a) if 0.03<lo(a) else 0)
    @table(6)
    def v(a:Nat)->Real:
        return eta(a)*f(a)-(Z(a)-zz(a))*sum(0 if b==a else g(b) for b in range(6))
    def t(a:Nat)->Real:
        return ee(a)-ee(6)+sum(0 if b==a else u(b) for b in range(6))
    return (1 if 0<sum(min(f(a)*t(a),g(a)*t(a))+(v(a)/hi(a) if 0<v(a) else v(a)/lo(a)) for a in range(6)) else 0) if sum(0 if 0<max(v(a),d(a)-1.74*h) else 1 for a in range(6))==0 else 0
def tree(n:Nat,x:Real,y:Real,z:Real,h:Real)->Nat:
    return 1 if n==0 else 0 if cell(x,y,z,h)==1 else sum(tree(n-1,x+(i%2-0.5)*h,y+(i//2%2-0.5)*h,z+(i//4-0.5)*h,h/2) for i in range(8))
assert all(0<al(a) for a in range(42))
assert all(0<eta(a) and ee(6)+0.003<ee(a) and ee(a)+Q(a,200)<0 for a in range(6))
assert all(ee(a)+Q(a,i/8000)<U(a,(i+1)/8000) for a in range(6) for i in range(1600000))
assert all(W(i/8000)*((i+1)/8000)<1 for i in range(1600000))
assert sum(X(4,m)*sqrt(pi/(X(5,m)+X(5,m)))**3/(X(5,m)*X(5,m)/(X(5,m)+X(5,m))) for m in range(6))<200
assert tree(26,0,0,0,8192)==0
assert show(sum(H1(i) for i in range(12))+sum(H2(i,j) for i in range(12) for j in range(12))/2+nr)< -24.013943 #UB
assert show(12*ee(6)-cc/2-6*W(0)+nr)> -41.847353 #LB
```

The certificate's arrays, by value or by size: al: 42; ce: 42 × 3; co: 6 × 42; pa: 20 × 6; ee: 7.

The calls to `show` printed:

```text
[-24.01394397347437431165122 +/- 1.60e-24]
[-41.84699846176199681288728 +/- 4.20e-24]
```

## Proof

Comments that start with `-->` or `/->` are Lean's own output: what is new in the first goal and its hypotheses before the next tactic, apart from very long entries. In them, … is a subterm that hasn't changed since that goal or hypothesis was last shown.

```lean
noncomputable section
open Numerics Real Finset Filter Topology
def G (a:ℝ) (p x:Space) := exp (-a*‖x-p‖^2)
lemma ns (x:Space) : ‖x‖^2=∑ k,x k^2 := by simp [EuclideanSpace.norm_sq_eq]
def mid (a b:ℝ) (p q:Space) : Space := (a+b)⁻¹ • (a•p+b•q)
lemma GG {a b:ℝ} (ha:0<a) (hb:0<b) (p q x) : G a p x*G b q x=exp (-(a*b/(a+b))*‖p-q‖^2)*G (a+b) (mid a b p q) x := by
  simp only [G,←exp_add,ns]; congr 1
  simp [mid,Fin.sum_univ_three]; field_simp; ring
section
variable {α:Type} [MeasureSpace α] {f g:α→ℝ} {a b:ℝ}
structure I (f:α→ℝ) (a:ℝ) : Prop where
  i : Integrable f
  e : ∫ x,f x=a
lemma I.of (h:∫ x,f x=a) (p:0<a) : I f a := ⟨.of_integral_ne_zero (by linarith),h⟩
lemma I.c (h:I f a) (e:∀x,g x=f x) (k:b=a) : I g b := by rwa [funext e,k]
lemma I.m (h:I f a) (c:ℝ) : I (fun x=>c*f x) (c*a) := ⟨h.i.const_mul c,by rw [integral_const_mul,h.e]⟩
lemma I.add (h:I f a) (k:I g b) : I (fun x=>f x+g x) (a+b) := ⟨h.i.add k.i,by rw [integral_add h.i k.i,h.e,k.e]⟩
lemma I.sub (h:I f a) (k:I g b) : I (fun x=>f x-g x) (a-b) := ⟨h.i.sub k.i,by rw [integral_sub h.i k.i,h.e,k.e]⟩
lemma I.s {ι:Type} (s:Finset ι) {f:ι→α→ℝ} {a:ι→ℝ} (h:∀i∈s,I (f i) (a i)) : I (fun x=>∑i∈s,f i x) (∑i∈s,a i) := …  -- left out, as it's much like another proof
lemma I.bil {ι:Type} (s:Finset ι) (c d:ι→ℝ) {f g:ι→α→ℝ} {w:α→ℝ} {v:ι→ι→ℝ} (h:∀i∈s,∀j∈s,I (fun x=>f i x*g j x*w x) (v i j)) : I (fun x=>(∑i∈s,c i*f i x)*(∑i∈s,d i*g i x)*w x) (∑i∈s,∑j∈s,c i*d j*v i j) := by
  refine (I.s s fun i p=>I.s s fun j q=>(h i p j q).m (c i*d j)).c (fun x=>?_) rfl
  --> x : α  ⊢ … = ∑ i ∈ s, ∑ i_1 ∈ s, c i * d i_1 * (f i x * g i_1 x * w x)
  rw [sum_mul_sum];simp only [sum_mul];congr! 2;/-> x✝¹ : ι;  a✝¹ : x✝¹ ∈ s;  x✝ : ι;  a✝ : x✝ ∈ s  ⊢ c x✝¹ * f x✝¹ x * (d x✝ * g x✝ x) * w x = c x✝¹ * d x✝ * (f x✝¹ x * g x✝ x * w x) -/ ring
end
lemma IG {a:ℝ} (h:0<a) (p) : I (G a p) (√(π/a)^3) := by
  refine .of ?_ (by positivity)
  unfold G
  rw [integral_sub_right_eq_self (fun x:Space=>exp (-a*‖x‖^2)),GaussianFourier.integral_rexp_neg_mul_sq_norm h,sqrt_eq_rpow,←rpow_natCast,←rpow_mul (by positivity)]
  norm_num
lemma IO' {a b:ℝ} (ha:0<a) (hb:0<b) (p q) : I (fun x=>G a p x*G b q x) (O a b (‖p-q‖^2)) :=
  ((IG (add_pos ha hb) _).m _).c (GG ha hb p q) (mul_comm _ _)
lemma Bpos {p:ℝ} (h:0<p) (r) : 0<Bo p r := by
  refine mul_pos (by positivity) (intervalIntegral.intervalIntegral_pos_of_pos (Continuous.intervalIntegrable (by fun_prop) _ _) (fun x=>by simp [exp_pos]) one_pos)
lemma OB {p:ℝ} (h:0<p) (r) : ∫t in Set.Ioi (0:ℝ),O p (t^2) r=√π/2*Bo p r := by
  let B (u:ℝ) := ∫v in (0:ℝ)..u,exp (-(p*r)*v^2)
  have d (u) : HasDerivAt B (exp (-(p*r)*u^2)) u := (Continuous.integral_hasStrictDerivAt (f:=fun v=>exp (-(p*r)*v^2)) (by fun_prop) 0 u).hasDerivAt
  have l : Tendsto (fun t:ℝ=>t/√(p+t^2)) atTop (𝓝 1) := by
    have := (((tendsto_const_nhds (x:=p)).div_atTop (tendsto_pow_atTop (α:=ℝ) two_ne_zero)).add_const 1).sqrt.inv₀ (by simp)
    --> this : Tendsto (fun x => (√(p / x ^ 2 + 1))⁻¹) atTop (𝓝 (√(0 + 1))⁻¹)
    simp only [zero_add,Real.sqrt_one,inv_one] at this
    --> this : Tendsto (fun x => (√(p / x ^ 2 + 1))⁻¹) atTop (𝓝 1)
    apply this.congr'
    --> ⊢ (fun x => (√(p / x ^ 2 + 1))⁻¹) =ᶠ[atTop] fun t => t / √(p + t ^ 2)
    filter_upwards [eventually_gt_atTop 0] with t ht
    --> t : ℝ;  ht : 0 < t  ⊢ (√(p / t ^ 2 + 1))⁻¹ = t / √(p + t ^ 2)
    rw [div_add_one (by positivity),sqrt_div (by positivity),sqrt_sq ht.le,inv_div]
  rw [integral_Ioi_of_hasDerivAt_of_nonneg' (g:=fun t=>√π*π/p*B (t/√(p+t^2))) ?_ (fun t _=>by unfold O;positivity) (((d 1).continuousAt.tendsto.comp l).const_mul _)]
  --> ⊢ √π * π / p * B 1 - √π * π / p * B (0 / √(p + 0 ^ 2)) = √π / 2 * Bo p r
  · simp [B,Bo,boys];/-> ⊢ √π * π / p * ∫ (v : ℝ) in 0..1, rexp (-(p * r * v ^ 2)) = √π / 2 * (2 * π / p * ∫ (v : ℝ) in 0..1, rexp (-(p * r * v ^ 2))) -/ ring
  --> ⊢ ∀ x ∈ Set.Ici 0, HasDerivAt (fun t => √π * π / p * B (t / √(p + t ^ 2))) (O p (x ^ 2) r) x
  intro t _
  --> t : ℝ;  a✝ : t ∈ Set.Ici 0
  --> ⊢ HasDerivAt (fun t => √π * π / p * B (t / √(p + t ^ 2))) (O p (t ^ 2) r) t
  have q:0<p+t^2 := by positivity
  refine (((d _).comp t ((hasDerivAt_id' t).fun_div (((hasDerivAt_pow 2 t).const_add p).sqrt q.ne') (by positivity))).const_mul (√π*π/p)).congr_deriv ?_
  --> ⊢ √π * π / p * (rexp (-(p * r) * (t / √(p + t ^ 2)) ^ 2) * ((1 * √(p + t ^ 2) - t * (↑2 * t ^ (2 - 1) / (2 * √(p + t ^ 2)))) / √(p + t ^ 2) ^ 2)) = O p (t ^ 2) r
  have e : -(p*r)*(t/√(p+t^2))^2= -(p*t^2/(p+t^2))*r := by rw [div_pow,sq_sqrt q.le];/-> ⊢ -(p * r) * (t ^ 2 / (p + t ^ 2)) = -(p * t ^ 2 / (p + t ^ 2)) * r -/ ring
  rw [e,O,sqrt_div pi_pos.le];generalize exp _=z
  --> z : ℝ  ⊢ √π * π / p * (z * …) = (√π / √(p + t ^ 2)) ^ 3 * z
  norm_num;field_simp;rw [sq_sqrt q.le,sq_sqrt pi_pos.le];/-> ⊢ π * z * (p + t ^ 2 - t ^ 2) = π * p * z -/ ring
lemma fub {α β:Type} [MeasurableSpace α] [MeasurableSpace β] {m:Measure α} {n:Measure β} [SFinite m] [SFinite n] {f:α×β→ℝ} (h:Measurable f) (p:∀x,0 ≤ f x) (i:∀x,Integrable (fun y=>f (x,y)) n) (e:0<∫x,∫y,f (x,y) ∂n ∂m) : Integrable f (m.prod n) := by
  refine (integrable_prod_iff h.aestronglyMeasurable).2 ⟨.of_forall i,?_⟩
  --> ⊢ Integrable (fun x => ∫ (y : β), ‖f (x, y)‖ ∂n) m
  simp only [norm_of_nonneg (p _)];/-> ⊢ Integrable (fun x => ∫ (y : β), f (x, y) ∂n) m -/ exact .of_integral_ne_zero e.ne'
lemma IC {a:ℝ} (h:0<a) (p q) : I (fun x=>G a p x*‖x-q‖⁻¹) (Bo a (‖p-q‖^2)) := by
  have b:=Bpos h (‖p-q‖^2)
  --> b : 0 < Bo a (‖p - q‖ ^ 2)
  have k (t:ℝ) : I (fun x=>G a p x*G (t^2) q x) (O a (t^2) (‖p-q‖^2)) := by
    by_cases z:t=0
    --> z : t = 0
    · exact (IG h p).c (by simp [G,z]) (by simp [O,z])
    --> z : ¬t = 0
    exact IO' h (by positivity) p q
  have e:=OB h (‖p-q‖^2)
  --> e : ∫ (t : ℝ) in Set.Ioi 0, O a (t ^ 2) (‖p - q‖ ^ 2) = √π / 2 * Bo a (‖p - q‖ ^ 2)
  simp only [←(k _).e] at e
  --> e : ∫ (t : ℝ) in Set.Ioi 0, ∫ (x : Space), G a p x * G (t ^ 2) q x = √π / 2 * Bo a (‖p - q‖ ^ 2)
  have i:=fub (m:=volume.restrict (Set.Ioi 0)) (f:=fun z:ℝ×Space=>G a p z.2*G (z.1^2) q z.2) (by unfold G;fun_prop) (fun _=>by unfold G;positivity) (fun t=>(k t).i) (by dsimp only;rw [e];/-> ⊢ 0 < √π / 2 * Bo a (‖p - q‖ ^ 2) -/ positivity)
  --> i : Integrable (fun z => G a p z.2 * G (z.1 ^ 2) q z.2) ((volume.restrict (Set.Ioi 0)).prod volume)
  rw [integral_integral_swap i] at e
  --> e : ∫ (y : Space), ∫ (x : ℝ) in Set.Ioi 0, G a p y * G (x ^ 2) q y = √π / 2 * Bo a (‖p - q‖ ^ 2)
  have j (x) : ∫t in Set.Ioi (0:ℝ),G a p x*G (t^2) q x=√π/2*(G a p x*‖x-q‖⁻¹) := by
    have (t:ℝ) : G (t^2) q x=exp (-(‖x-q‖^2)*t^2) := by unfold G;congr 1;/-> ⊢ -t ^ 2 * ‖x - q‖ ^ 2 = -‖x - q‖ ^ 2 * t ^ 2 -/ ring
    simp only [this,integral_const_mul,integral_gaussian_Ioi,sqrt_div pi_pos.le,sqrt_sq (norm_nonneg _)];/-> ⊢ G a p x * (√π / ‖x - q‖ / 2) = √π / 2 * (G a p x * ‖x - q‖⁻¹) -/ ring
  simp only [j] at e;rw [integral_const_mul] at e
  --> e : √π / 2 * ∫ (a_1 : Space), G a p a_1 * ‖a_1 - q‖⁻¹ = √π / 2 * Bo a (‖p - q‖ ^ 2)
  exact .of (mul_left_cancel₀ (by positivity) e) b
lemma IE {a b:ℝ} (ha:0<a) (hb:0<b) (p q) : I (fun z:Space×Space=>G a p z.1*G b q z.2*‖z.1-z.2‖⁻¹) (√(π/(a+b))^3*Bo (a*b/(a+b)) (‖p-q‖^2)) := by
  have h:0<a*b/(a+b) := by positivity
  have B:=Bpos h (‖p-q‖^2)
  --> B : 0 < Bo (a * b / (a + b)) (‖p - q‖ ^ 2)
  let f (z:Space×Space) := ‖z.1‖⁻¹*(G a (p-z.1) z.2*G b q z.2)
  have k (z) : I (fun y=>f (z,y)) (√(π/(a+b))^3*(G (a*b/(a+b)) (p-q) z*‖z-0‖⁻¹)) := by
    refine ((IO' ha hb (p-z) q).m ‖z‖⁻¹).c (fun _=>rfl) ?_
    --> ⊢ √(π / (a + b)) ^ 3 * (G (a * b / (a + b)) (p - q) z * ‖z - 0‖⁻¹) = ‖z‖⁻¹ * O a b (‖p - z - q‖ ^ 2)
    rw [O,G,sub_zero,sub_right_comm p z,norm_sub_rev z];/-> ⊢ √(π / (a + b)) ^ 3 * (rexp (-(a * b / (a + b)) * ‖p - q - z‖ ^ 2) * ‖z‖⁻¹) = ‖z‖⁻¹ * (√(π / (a + b)) ^ 3 * rexp (-(a * b / (a + b)) * ‖p - q - z‖ ^ 2)) -/ ring
  have e:=((IC h (p-q) 0).m (√(π/(a+b))^3)).e
  --> e : ∫ (x : Space), √(π / (a + b)) ^ 3 * (G (a * b / (a + b)) (p - q) x * ‖x - 0‖⁻¹) = √(π / (a + b)) ^ 3 * Bo (a * b / (a + b)) (‖p - q - 0‖ ^ 2)
  simp only [←(k _).e] at e;rw [sub_zero] at e
  --> e : ∫ (x : Space) (x_1 : Space), f (x, x_1) = √(π / (a + b)) ^ 3 * Bo (a * b / (a + b)) (‖p - q‖ ^ 2)
  have i:=fub (m:=volume) (f:=f) (by unfold f G;fun_prop) (fun _=>by unfold f G;positivity) (fun t=>(k t).i) (by rw [e];/-> ⊢ 0 < √(π / (a + b)) ^ 3 * Bo (a * b / (a + b)) (‖p - q‖ ^ 2) -/ positivity)
  --> i : Integrable f (volume.prod volume)
  refine .of ?_ (by positivity)
  --> ⊢ ∫ (x : Space × Space), G a p x.1 * G b q x.2 * ‖x.1 - x.2‖⁻¹ = √(π / (a + b)) ^ 3 * Bo (a * b / (a + b)) (‖p - q‖ ^ 2)
  have m:=measurePreserving_add_prod (volume:Measure Space) volume
  --> m : MeasurePreserving (fun z => (z.1 + z.2, z.2)) (volume.prod volume) (volume.prod volume)
  rw [←e,←integral_prod _ i,Measure.volume_eq_prod]
  --> ⊢ ∫ (x : Space × Space), … ∂volume.prod volume = ∫ (z : Space × Space), f z ∂volume.prod volume
  conv_lhs => rw [←m.map_eq]
  --> ⊢ ∫ (x : Space × Space), … ∂Measure.map (fun z => (z.1 + z.2, z.2)) (volume.prod volume) = …
  rw [integral_map m.aemeasurable (Measurable.aestronglyMeasurable (by unfold G;/-> ⊢ Measurable fun x => rexp (-a * ‖x.1 - p‖ ^ 2) * rexp (-b * ‖x.2 - q‖ ^ 2) * ‖x.1 - x.2‖⁻¹ -/ fun_prop))]
  --> ⊢ ∫ (x : Space × Space), G a p (x.1 + x.2, x.2).1 * G b q (x.1 + x.2, x.2).2 * ‖(x.1 + x.2, x.2).1 - (x.1 + x.2, x.2).2‖⁻¹ ∂volume.prod volume = …
  congr 1;ext z;simp only [f,G,add_sub_cancel_right,sub_sub_eq_add_sub,add_comm z.2];/-> z : Space × Space  ⊢ rexp (-a * ‖z.1 + z.2 - p‖ ^ 2) * rexp (-b * ‖z.2 - q‖ ^ 2) * ‖z.1‖⁻¹ = ‖z.1‖⁻¹ * (rexp (-a * ‖z.1 + z.2 - p‖ ^ 2) * rexp (-b * ‖z.2 - q‖ ^ 2)) -/ ring
lemma mom {a:ℝ} (h:0<a) (u v:ℝ) : I (fun x:ℝ=>(x+u)*(x+v)*exp (-a*x^2)) ((1/(2*a)+u*v)*√(π/a)) := …  -- left out, as it's proved elsewhere
lemma Ipi {ι α:Type} [Fintype ι] [MeasureSpace α] [SigmaFinite (volume:Measure α)] {f:ι→α→ℝ} {a:ι→ℝ} (h:∀i,I (f i) (a i)) : I (fun x:ι→α=>∏i,f i (x i)) (∏i,a i) :=
  ⟨Integrable.fintype_prod fun i=>(h i).i,by rw [integral_fintype_prod_volume_eq_prod];/-> ⊢ ∏ i, ∫ (x : α), f i x = ∏ i, a i -/ simp only [(h _).e]⟩
lemma I.eqv {α β:Type} [MeasureSpace α] [MeasureSpace β] {f:β→ℝ} {a} (h:I f a) {e:α→β} (m:MeasurePreserving e) : I (fun x=>f (e x)) a :=
  ⟨m.integrable_comp_of_integrable h.i,by rw [←integral_map m.aemeasurable (by rw [m.map_eq];exact h.i.1),m.map_eq,h.e]⟩
lemma mom3 {a:ℝ} (h:0<a) (u v:ℝ) (p:Space) (k) : I (fun x:Space=>(x k-u)*(x k-v)*G a p x) ((1/(2*a)+(p k-u)*(p k-v))*√(π/a)^3) := by
  have j (i:Fin 3) : I (fun x:ℝ=>(if i=k then (x+(p k-u))*(x+(p k-v)) else 1)*exp (-a*x^2)) ((if i=k then 1/(2*a)+(p k-u)*(p k-v) else 1)*√(π/a)) := by
    split_ifs
    --> h✝ : i = k
    --> ⊢ I (fun x => … * rexp (-a * x ^ 2)) ((1 / (2 * a) + (p.ofLp k - u) * (p.ofLp k - v)) * √(π / a))
    exacts [mom h _ _,I.m ⟨integrable_exp_neg_mul_sq h,integral_gaussian a⟩ 1]
  refine (((Ipi j).eqv (PiLp.volume_preserving_ofLp (Fin 3))).eqv (measurePreserving_sub_right volume p)).c (fun x=>?_) ?_
  --> x : Space
  --> ⊢ … = ∏ i, (if i = k then ((x - p).ofLp i + (p.ofLp k - u)) * ((x - p).ofLp i + (p.ofLp k - v)) else 1) * rexp (-a * (x - p).ofLp i ^ 2)
  · rw [prod_mul_distrib,G,ns,mul_sum,exp_sum];/-> ⊢ (x.ofLp k - u) * (x.ofLp k - v) * ∏ x_1, rexp (-a * (x - p).ofLp x_1 ^ 2) = (∏ x_1, if x_1 = k then ((x - p).ofLp x_1 + (p.ofLp k - u)) * ((x - p).ofLp x_1 + (p.ofLp k - v)) else 1) * ∏ x_1, rexp (-a * (x - p).ofLp x_1 ^ 2) -/ simp
  --> ⊢ … * √(π / a) ^ 3 = ∏ i, (if i = k then 1 / (2 * a) + (p.ofLp k - u) * (p.ofLp k - v) else 1) * √(π / a)
  · rw [prod_mul_distrib];/-> ⊢ … = (∏ x, if x = k then … else 1) * ∏ x, √(π / a) -/ simp
def vec (f:ℕ→ℝ) : Space := WithLp.toLp 2 fun k=>f k
lemma vd (f g) : ‖vec f-vec g‖^2=∑k∈range 3,(f k-g k)^2 := by rw [ns,sum_range];rfl
def ek (k:Fin 3) : Space := EuclideanSpace.single k 1
lemma dn (x p:Space) (k) : HasDerivAt (fun t:ℝ=>‖x+t•ek k-p‖^2) (2*(x k-p k)) 0 := …  -- left out, as it's much like another proof
def gg (a) := G (al a) (vec (ce a))
def lc (c:ℕ→ℝ) (x) := ∑a∈range 42,c a*gg a x
def orb (i) := lc (M 6 i)
def dor (i) (k:Fin 3) (x:Space) := ∑a∈range 42,M 6 i a*(-2*al a*(x k-ce a k)*gg a x)
lemma dorb (i k x) : HasDerivAt (fun t:ℝ=>orb i (x+t•ek k)) (dor i k x) 0 :=
  by unfold orb lc dor;/-> ⊢ HasDerivAt (fun t => ∑ a ∈ range 42, M 6 i a * gg a (x + t • ek k)) (∑ a ∈ range 42, M 6 i a * (-2 * al a * (x.ofLp k - ce a ↑k) * gg a x)) 0 -/ exact HasDerivAt.fun_sum fun a _=>(((dn x (vec (ce a)) k).const_mul (-al a)).exp.const_mul (M 6 i a)).congr_deriv (by simp only [zero_smul,add_zero,gg,G,vec];/-> a : ℕ;  x✝ : a ∈ range 42  ⊢ M 6 i a * (rexp (-al a * ‖x - WithLp.toLp 2 fun k => ce a ↑k‖ ^ 2) * (-al a * (2 * (x.ofLp k - ce a ↑k)))) = M 6 i a * (-2 * al a * (x.ofLp k - ce a ↑k) * rexp (-al a * ‖x - WithLp.toLp 2 fun k => ce a ↑k‖ ^ 2)) -/ ring)
@[fun_prop] lemma sn (p:Space) : ContDiff ℝ (⊤:ℕ∞) fun x:Space=>‖x-p‖^2 := (contDiff_id.sub contDiff_const).norm_sq ℝ
@[fun_prop] lemma sorb (i) : ContDiff ℝ (⊤:ℕ∞) (orb i) := by unfold orb lc gg G;/-> ⊢ ContDiff ℝ ↑⊤ fun x => ∑ a ∈ range 42, M 6 i a * rexp (-al a * ‖x - vec (ce a)‖ ^ 2) -/ exact ContDiff.sum fun a _=>contDiff_const.mul (contDiff_const.mul (sn _)).exp
lemma Mst (n i) (h:i<n) : M n i=M (i+1) i := by
  induction n,h using Nat.le_induction with
  --> ⊢ M i.succ i = M (i + 1) i
  | base=>rfl
  | succ n h ih=>
    --> h : i.succ ≤ n;  ih : M n i = M (i + 1) i  ⊢ M (n + 1) i = M (i + 1) i
    rw [←ih];ext c;rw [M];dsimp only;rw [if_pos (by omega),if_neg (by omega)];/-> c : ℕ  ⊢ M (n + 1 - 1) i c = M n i c -/ rfl
section
variable (F:Facts)
include F
lemma ap {a} (h:a∈range 42) : 0<al a := F.2.1 a (mem_range.1 h)
lemma gp {a b} (h:a∈range 42) (k:b∈range 42) (x) : gg a x*gg b x=K a b*G (al a+al b) (vec (P a b)) x := by
  rw [gg,gg,GG (ap F h) (ap F k),vd];congr 2
  --> ⊢ mid (al a) (al b) (vec (ce a)) (vec (ce b)) = vec (P a b)
  ext i;simp [mid,vec,P];/-> i : Fin 3  ⊢ (al a + al b)⁻¹ * (al a * ce a ↑i) + (al a + al b)⁻¹ * (al b * ce b ↑i) = (al a * ce a ↑i + al b * ce b ↑i) / (al a + al b) -/ ring
lemma IS (c d) : I (fun x=>lc c x*lc d x) (∑a∈range 42,∑b∈range 42,c a*d b*S a b) :=
  (I.bil (range 42) c d (f:=gg) (g:=gg) (w:=fun _=>1) (v:=S) fun a h b k=>(IO' (ap F h) (ap F k) (vec (ce a)) (vec (ce b))).c (fun _=>mul_one _) (by rw [vd];rfl)).c (fun _=>(mul_one _).symm) rfl
lemma IA (i j c) : I (fun x=>orb i x*orb j x*‖x-vec (R c)‖⁻¹) (AA i j c) :=
  I.bil _ _ _ fun a h b k=>((IC (add_pos (ap F h) (ap F k)) (vec (P a b)) (vec (R c))).m (K a b)).c (fun x=>by rw [gp F h k,mul_assoc]) (by rw [vd];/-> ⊢ A a b c = K a b * Bo (al a + al b) (∑ k ∈ range 3, (P a b k - R c k) ^ 2) -/ rfl)
lemma IT (i j) (c:Fin 3) : I (fun x=>dor i c x*dor j c x*1) (TT i j c) := by
  refine I.bil _ _ _ fun a h b k=>((mom3 (add_pos (ap F h) (ap F k)) (ce a c) (ce b c) (vec (P a b)) c).m (4*al a*al b*K a b)).c (fun x=>?_) ?_
  --> a : ℕ;  h : a ∈ range 42;  b : ℕ;  k : b ∈ range 42;  x : Space
  --> ⊢ -2 * al a * (x.ofLp c - ce a ↑c) * gg a x * (-2 * al b * (x.ofLp c - ce b ↑c) * gg b x) * 1 = 4 * al a * al b * K a b * ((x.ofLp c - ce a ↑c) * (x.ofLp c - ce b ↑c) * G (al a + al b) (vec (P a b)) x)
  · linear_combination 4*al a*al b*(x c-ce a c)*(x c-ce b c)*gp F h k x
  --> a : ℕ;  h : a ∈ range 42;  b : ℕ;  k : b ∈ range 42
  --> ⊢ T a b ↑c = 4 * al a * al b * K a b * ((1 / (2 * (al a + al b)) + ((vec (P a b)).ofLp c - ce a ↑c) * ((vec (P a b)).ofLp c - ce b ↑c)) * √(π / (al a + al b)) ^ 3)
  · simp only [T,S,O,K,vec];/-> ⊢ 4 * al a * al b * (√(π / (al a + al b)) ^ 3 * rexp (-(al a * al b / (al a + al b)) * dd a b)) * (1 / (2 * (al a + al b)) + (P a b ↑c - ce a ↑c) * (P a b ↑c - ce b ↑c)) = 4 * al a * al b * rexp (-(al a * al b / (al a + al b)) * dd a b) * ((1 / (2 * (al a + al b)) + (P a b ↑c - ce a ↑c) * (P a b ↑c - ce b ↑c)) * √(π / (al a + al b)) ^ 3) -/ ring
lemma IJ (i j k l) : I (fun z:Space×Space=>orb i z.1*orb j z.1*(orb k z.2*orb l z.2*‖z.1-z.2‖⁻¹)) (J i j k l) := by
  refine I.bil (range 42) (M 6 i) (M 6 j) (f:=fun c (z:Space×Space)=>gg c z.1) (g:=fun c z=>gg c z.1) fun a ha b hb=>?_
  --> a : ℕ;  ha : a ∈ range 42;  b : ℕ;  hb : b ∈ range 42
  --> ⊢ I (fun x => gg a x.1 * gg b x.1 * (orb k x.2 * orb l x.2 * ‖x.1 - x.2‖⁻¹)) (∑ c ∈ range 42, ∑ d ∈ range 42, M 6 k c * M 6 l d * ER a b c d)
  refine (I.bil (range 42) (M 6 k) (M 6 l) (f:=fun c (z:Space×Space)=>gg c z.2) (g:=fun c z=>gg c z.2) (w:=fun z=>gg a z.1*gg b z.1*‖z.1-z.2‖⁻¹) (v:=ER a b) fun c hc d hd=>?_).c (fun z=>by simp only [orb,lc];ring) rfl
  --> c : ℕ;  hc : c ∈ range 42;  d : ℕ;  hd : d ∈ range 42
  --> ⊢ I (fun x => gg c x.2 * gg d x.2 * (gg a x.1 * gg b x.1 * ‖x.1 - x.2‖⁻¹)) (ER a b c d)
  exact ((IE (add_pos (ap F ha) (ap F hb)) (add_pos (ap F hc) (ap F hd)) (vec (P a b)) (vec (P c d))).m (K a b*K c d)).c (fun z=>by rw [gp F ha hb,gp F hc hd];ring) (by rw [vd];/-> ⊢ ER a b c d = K a b * K c d * (√(π / (al a + al b + (al c + al d))) ^ 3 * Bo ((al a + al b) * (al c + al d) / (al a + al b + (al c + al d))) (∑ k ∈ range 3, (P a b k - P c d k) ^ 2)) -/ rfl)
lemma orth0 (i) : i<6→∀j ≤ i,∫x,orb i x*orb j x=if i=j then 1 else 0 := by
  induction i using Nat.strong_induction_on with | _ i ih=>
  --> ih : ∀ m < i, m < 6 → ∀ j ≤ m, ∫ (x : Space), orb m x * orb j x = if m = j then 1 else 0
  intro hi j hj
  --> hi : i < 6;  j : ℕ;  hj : j ≤ i
  let m (j a) := if i+1=0 then 0 else M (i+1-1) j a
  let t (j) := ∑a∈range 42,∑b∈range 42,co i a*m j b*S a b
  let v (a) := co i a-∑j∈range i,t j*m j a
  let n := ∑a∈range 42,∑b∈range 42,v a*v b*S a b
  have e (x) : orb i x=(√n)⁻¹*lc v x := by
    rw [orb,Mst 6 i hi,lc,lc,mul_sum];refine sum_congr rfl fun a _=>?_
    --> a : ℕ;  x✝ : a ∈ range 42  ⊢ M (i + 1) i a * gg a x = (√n)⁻¹ * (v a * gg a x)
    have : M (i+1) i a=v a/√n := by rw [M];exact if_neg (lt_irrefl _)
    rw [this];/-> ⊢ v a / √n * gg a x = (√n)⁻¹ * (v a * gg a x) -/ ring
  have me (j) (h:j < i) : lc (m j)=orb j := by
    rw [orb,Mst 6 j (by omega),←Mst i j h];/-> ⊢ lc (m j) = lc (M i j) -/ simp [m]
  split_ifs with h
  --> h : i = j  ⊢ ∫ (x : Space), orb i x * orb j x = 1
  · subst j
    --> hj : i ≤ i  ⊢ ∫ (x : Space), orb i x * orb i x = 1
    have p:=F.1 i hi
    --> p : 0 < ∑ a ∈ range 42, ∑ b ∈ range 42, M (i + 1) i a * M (i + 1) i b * S a b
    rw [←Mst 6 i hi,←(IS F _ _).e] at p
    --> p : 0 < ∫ (x : Space), lc (M 6 i) x * lc (M 6 i) x
    have q:I (fun x=>orb i x*orb i x) ((√n)⁻¹^2*n) := ((IS F v v).m ((√n)⁻¹^2)).c (fun x=>by rw [e];ring) rfl
    have z:0<n := pos_of_mul_pos_right (p.trans_eq q.e) (sq_nonneg _)
    rw [q.e,inv_pow,sq_sqrt z.le,inv_mul_cancel₀ z.ne']
  --> h : ¬i = j  ⊢ ∫ (x : Space), orb i x * orb j x = 0
  have ji:j < i := by omega
  have o (k) (hk:k∈range i) : I (fun x=>lc (m k) x*lc (m j) x) (if k=j then 1 else 0) := by
    have hk:=mem_range.1 hk
    --> hk : k < i
    refine ⟨(IS F _ _).i,?_⟩;rw [me k hk,me j ji]
    --> ⊢ ∫ (x : Space), orb k x * orb j x = if k = j then 1 else 0
    rcases le_total j k with l|l
    --> l : j ≤ k
    · exact ih k hk (by omega) j l
    --> l : k ≤ j
    · simpa only [mul_comm,@eq_comm _ j k] using ih j ji (by omega) k l
  have w (x) : lc v x=lc (co i) x-∑k∈range i,t k*lc (m k) x := by
    simp only [lc,v,sub_mul,sum_sub_distrib,sum_mul,mul_sum,mul_assoc];/-> ⊢ ∑ x_1 ∈ range 42, co i x_1 * gg x_1 x - ∑ x_1 ∈ range 42, ∑ x_2 ∈ range i, t x_2 * (m x_2 x_1 * gg x_1 x) = ∑ a ∈ range 42, co i a * gg a x - ∑ k ∈ range i, ∑ i ∈ range 42, t k * (m k i * gg i x) -/ rw [sum_comm]
  refine ((((IS F (co i) (m j)).sub (I.s _ fun k h=>(o k h).m (t k))).m (√n)⁻¹).c (fun x=>?_) ?_).e
  --> x : Space
  --> ⊢ orb i x * orb j x = (√n)⁻¹ * (lc (co i) x * lc (m j) x - ∑ i ∈ range i, t i * (lc (m i) x * lc (m j) x))
  · simp only [e,w,me j ji,mul_assoc,sub_mul,sum_mul]
  --> ⊢ 0 = (√n)⁻¹ * (∑ a ∈ range 42, ∑ b ∈ range 42, co i a * m j b * S a b - ∑ i ∈ range i, t i * if i = j then 1 else 0)
  · change 0=_*(t j-_);/-> ⊢ 0 = (√n)⁻¹ * (t j - ∑ i ∈ range i, t i * if i = j then 1 else 0) -/ simp [ji]
lemma orth (i j) : I (fun x=>orb (i%6) x*orb (j%6) x) (if i%6=j%6 then 1 else 0) := by
  refine ⟨(IS F _ _).i,?_⟩
  --> ⊢ ∫ (x : Space), orb (i % 6) x * orb (j % 6) x = if i % 6 = j % 6 then 1 else 0
  rcases le_total (j%6) (i%6) with l|l
  --> l : j % 6 ≤ i % 6
  · exact orth0 F _ (by omega) _ l
  --> l : i % 6 ≤ j % 6
  · simpa only [mul_comm,@eq_comm _ (j%6)] using orth0 F _ (by omega) _ l
end
abbrev N := Fin 12
abbrev Cf := N→Space
lemma Itwo {i j:N} (h:i≠j) {f:N→Space→ℝ} {a:N→ℝ} (o:∀k,I (f k) (a k)) {v} (w:I (fun z:Space×Space=>f i z.1*(f j z.2*‖z.1-z.2‖⁻¹)) v) : I (fun x:Cf=>(∏k,f k (x k))*‖x i-x j‖⁻¹) (v*∏k,if k=i∨k=j then 1 else a k) := by
  obtain ⟨j,rfl⟩:=Fin.exists_succAbove_eq h.symm
  --> j : Fin 11;  h : i ≠ Fin.succAbove i j
  --> w : I (fun z => f i z.1 * (f (Fin.succAbove i j) z.2 * ‖z.1 - z.2‖⁻¹)) v
  --> ⊢ I (fun x => (∏ k, f k (x k)) * ‖x i - x (Fin.succAbove i j)‖⁻¹) (v * ∏ k, if k = i ∨ k = Fin.succAbove i j then 1 else a k)
  have r:=Ipi fun k:Fin 10=>o (i.succAbove (j.succAbove k))
  --> r : I (fun x => ∏ i_1, f (Fin.succAbove i (j.succAbove i_1)) (x i_1)) (∏ i_1, a (Fin.succAbove i (j.succAbove i_1)))
  have p:I (α:=(Space×Space)×(Fin 10→Space)) _ _:=⟨w.i.mul_prod r.i,(integral_prod_mul (fun z:Space×Space=>f i z.1*(f (i.succAbove j) z.2*‖z.1-z.2‖⁻¹)) (fun x:Fin 10→Space=>∏k,f (i.succAbove (j.succAbove k)) (x k))).trans (congrArg₂ _ w.e r.e)⟩
  have q:=((p.eqv (volume_preserving_prodAssoc.symm _)).eqv (α:=Space×(Fin 11→Space)) ((MeasurePreserving.id volume).prod (volume_preserving_piFinSuccAbove (fun _=>Space) j))).eqv (volume_preserving_piFinSuccAbove (fun _=>Space) i)
  refine q.c (fun x=>?_) ?_
  --> x : Fin (11 + 1) → Space  ⊢ (long)
  · rw [Fin.prod_univ_succAbove _ i,Fin.prod_univ_succAbove _ j]
    change _=f i (x i)*(f _ (x (i.succAbove j))*‖x i-x (i.succAbove j)‖⁻¹)*∏k,f (i.succAbove (j.succAbove k)) (x (i.succAbove (j.succAbove k)))
    --> ⊢ f i (x i) * (f (Fin.succAbove i j) (x (Fin.succAbove i j)) * ∏ i_1, f (Fin.succAbove i (j.succAbove i_1)) (x (Fin.succAbove i (j.succAbove i_1)))) * ‖x i - x (Fin.succAbove i j)‖⁻¹ = f i (x i) * (f (Fin.succAbove i j) (x (Fin.succAbove i j)) * ‖x i - x (Fin.succAbove i j)‖⁻¹) * ∏ k, f (Fin.succAbove i (j.succAbove k)) (x (Fin.succAbove i (j.succAbove k)))
    ring
  --> ⊢ (v * ∏ k, if k = i ∨ k = Fin.succAbove i j then 1 else a k) = v * ∏ i_1, a (Fin.succAbove i (j.succAbove i_1))
  · rw [Fin.prod_univ_succAbove _ i,Fin.prod_univ_succAbove _ j];/-> ⊢ v * ((if i = i ∨ i = Fin.succAbove i j then 1 else a i) * ((if Fin.succAbove i j = i ∨ Fin.succAbove i j = Fin.succAbove i j then 1 else a (Fin.succAbove i j)) * ∏ i_1, if Fin.succAbove i (j.succAbove i_1) = i ∨ Fin.succAbove i (j.succAbove i_1) = Fin.succAbove i j then 1 else …)) = v * ∏ i_1, a (Fin.succAbove i (j.succAbove i_1)) -/ simp
abbrev Pm := Equiv.Perm N
@[irreducible] def Gr : Finset Pm := (Set.toFinite {s:Pm|∀i,(s i).val/6=i.val/6}).toFinset
lemma mG {s} : s∈Gr↔∀i,(s i).val/6=i.val/6 := by unfold Gr;/-> ⊢ s ∈ Gr._proof_1.toFinset ↔ ∀ (i : N), ↑(s i) / 6 = ↑i / 6 -/ exact Set.Finite.mem_toFinset _
def sg (s:Pm) : ℝ := (s.sign:ℤ)
lemma sg2 (s) : sg s*sg s=1 := by unfold sg;rcases Int.units_eq_one_or s.sign with h|h <;> simp [h]
lemma sgs (s) {i j:N} (h:i≠j) : sg (s*Equiv.swap i j)= -sg s := by simp [sg,h]
lemma Gs {s} (h:s∈Gr) (i j:N) : s*Equiv.swap i j∈Gr↔i.val/6=j.val/6 := by
  simp only [mG,Equiv.Perm.mul_apply,mG.1 h]
  --> ⊢ (∀ (i_1 : N), ↑((Equiv.swap i j) i_1) / 6 = ↑i_1 / 6) ↔ ↑i / 6 = ↑j / 6
  exact ⟨fun k=>by simpa using k j,by grind⟩
lemma Ge {s t} (h:s∈Gr) (k:t∈Gr) (i) : (s i).val%6=(t i).val%6↔s i=t i := by
  have aa:=mG.1 h i;have:=mG.1 k i;rw [Fin.ext_iff];/-> aa : ↑(s i) / 6 = ↑i / 6;  this : ↑(t i) / 6 = ↑i / 6  ⊢ ↑(s i) % 6 = ↑(t i) % 6 ↔ ↑(s i) = ↑(t i) -/ constructor <;> intro <;> omega
lemma two (s t:Pm) (i j) (h:∀k,k≠i→k≠j→s k=t k) : t=s∨t=s*Equiv.swap i j := …  -- left out, as it's proved elsewhere
def Sl (u:N→ℕ→Space→ℝ) (x:Cf) := ∑s∈Gr,sg s*∏k,u k ((s k).val%6) (x k)
def Ψ := Sl fun _=>orb
lemma one (F:Facts) (i:N) (u:ℕ→Space→ℝ) (w:Space→ℝ) (v:ℕ→ℕ→ℝ) (h:∀a b,I (fun x=>u (a%6) x*u (b%6) x*w x) (v a b)) : I (fun x=>Sl (fun k=>if k=i then u else orb) x^2*w (x i)) (∑s∈Gr,v (s i) (s i)) := by
  simp only [sq]
  --> ⊢ I (fun x => … * Sl (fun k => if k = i then u else orb) x * w (x i)) (∑ s ∈ Gr, v ↑(s i) ↑(s i))
  refine (I.bil Gr sg sg (v:=fun s t=>∏k,if k=i then v (s k) (t k) else if s k=t k then 1 else 0) fun s hs t ht=>?_).c (fun _=>rfl) ?_
  --> s : Pm;  hs : s ∈ Gr;  t : Pm;  ht : t ∈ Gr
  --> ⊢ I (fun x => ((∏ k, (fun k => if k = i then u else orb) k (↑(s k) % 6) (x k)) * ∏ k, (fun k => if k = i then u else orb) k (↑(t k) % 6) (x k)) * w (x i)) (∏ k, if k = i then v ↑(s k) ↑(t k) else if s k = t k then 1 else 0)
  · have q (k:N) : I (fun x=>(if k=i then u else orb) ((s k).val%6) x*(if k=i then u else orb) ((t k).val%6) x*(if k=i then w x else 1)) (if k=i then v (s k) (t k) else if s k=t k then 1 else 0) := by
      by_cases e:k=i
      --> e : k = i
      · simpa only [if_pos e] using h _ _
      --> e : ¬k = i
      · simpa only [if_neg e,mul_one,Ge hs ht] using orth F (s k) (t k)
    exact (Ipi q).c (fun x=>by simp only [prod_mul_distrib,prod_ite_eq',mem_univ,if_true]) rfl
  --> ⊢ ∑ s ∈ Gr, v ↑(s i) ↑(s i) = ∑ i_1 ∈ Gr, ∑ j ∈ Gr, sg i_1 * sg j * ∏ k, if k = i then v ↑(i_1 k) ↑(j k) else if i_1 k = j k then 1 else 0
  refine sum_congr rfl fun s hs=>?_
  --> s : Pm;  hs : s ∈ Gr
  --> ⊢ v ↑(s i) ↑(s i) = ∑ j ∈ Gr, sg s * sg j * ∏ k, if k = i then v ↑(s k) ↑(j k) else if s k = j k then 1 else 0
  rw [sum_eq_single_of_mem s hs]
  --> ⊢ v ↑(s i) ↑(s i) = sg s * sg s * ∏ k, if k = i then v ↑(s k) ↑(s k) else if s k = s k then 1 else 0
  · simp [sg2]
  --> ⊢ ∀ b ∈ Gr, b ≠ s → (sg s * sg b * ∏ k, if k = i then v ↑(s k) ↑(b k) else if s k = b k then 1 else 0) = 0
  intro t _ n
  --> t : Pm;  a✝ : t ∈ Gr;  n : t ≠ s
  --> ⊢ (sg s * sg t * ∏ k, if k = i then v ↑(s k) ↑(t k) else if s k = t k then 1 else 0) = 0
  obtain ⟨k,a,b⟩:∃k,k≠i∧s k≠t k := by
    by_contra! c
    --> c : ∀ (k : N), k ≠ i → s k = t k  ⊢ False
    rcases two s t i i (fun k a _=>c k a) with e|e
    --> e : t = s
    exacts [n e,n (by rw [e,Equiv.swap_self];/-> e : t = s * Equiv.swap i i  ⊢ s * Equiv.refl N = s -/ rfl)]
  rw [prod_eq_zero (mem_univ k) (by simp [a,b]),mul_zero]
lemma pair (F:Facts) (i j:N) : I (fun x=>Ψ x^2*‖x i-x j‖⁻¹) (∑s∈Gr,H2 (s i) (s j)) := by
  by_cases h:i=j
  --> h : i = j
  · constructor <;> simp [h,H2]
  --> h : ¬i = j
  simp only [sq]
  --> ⊢ I (fun x => Ψ x * Ψ x * ‖x i - x j‖⁻¹) (∑ s ∈ Gr, H2 ↑(s i) ↑(s j))
  refine (I.bil Gr sg sg (v:=fun s t=>J ((s i).val%6) ((t i).val%6) ((s j).val%6) ((t j).val%6)*∏k,if k=i∨k=j then 1 else if s k=t k then 1 else 0) fun s hs t ht=>?_).c (fun _=>rfl) ?_
  --> s : Pm;  hs : s ∈ Gr;  t : Pm;  ht : t ∈ Gr
  --> ⊢ I (fun x => ((∏ k, (fun x => orb) k (↑(s k) % 6) (x k)) * ∏ k, (fun x => orb) k (↑(t k) % 6) (x k)) * ‖x i - x j‖⁻¹) (J (↑(s i) % 6) (↑(t i) % 6) (↑(s j) % 6) (↑(t j) % 6) * ∏ k, if k = i ∨ k = j then 1 else if s k = t k then 1 else 0)
  · exact (Itwo h (fun k=>orth F (s k) (t k)) (IJ F _ _ _ _)).c (fun x=>by simp only [prod_mul_distrib]) (by simp only [Ge hs ht])
  --> ⊢ ∑ s ∈ Gr, H2 ↑(s i) ↑(s j) = ∑ i_1 ∈ Gr, ∑ j_1 ∈ Gr, sg i_1 * sg j_1 * (J (↑(i_1 i) % 6) (↑(j_1 i) % 6) (↑(i_1 j) % 6) (↑(j_1 j) % 6) * ∏ k, if k = i ∨ k = j then 1 else if i_1 k = j_1 k then 1 else 0)
  refine sum_congr rfl fun s hs=>?_
  --> s : Pm;  hs : s ∈ Gr
  --> ⊢ H2 ↑(s i) ↑(s j) = ∑ j_1 ∈ Gr, sg s * sg j_1 * (J (↑(s i) % 6) (↑(j_1 i) % 6) (↑(s j) % 6) (↑(j_1 j) % 6) * ∏ k, if k = i ∨ k = j then 1 else if s k = j_1 k then 1 else 0)
  have ne:s≠s*Equiv.swap i j := by simp [h]
  trans ∑t∈Gr,((if t=s then J ((s i).val%6) ((s i).val%6) ((s j).val%6) ((s j).val%6) else 0)-if t=s*Equiv.swap i j then J ((s i).val%6) ((s j).val%6) ((s j).val%6) ((s i).val%6) else 0)
  --> ⊢ H2 ↑(s i) ↑(s j) = ∑ t ∈ Gr, ((if t = s then J (↑(s i) % 6) (↑(s i) % 6) (↑(s j) % 6) (↑(s j) % 6) else 0) - if t = s * Equiv.swap i j then J (↑(s i) % 6) (↑(s j) % 6) (↑(s j) % 6) (↑(s i) % 6) else 0)
  · simp only [sum_sub_distrib,sum_ite_eq',hs,if_true,Gs hs,H2,mG.1 hs]
  --> ⊢ ∑ t ∈ Gr, ((if t = s then J (↑(s i) % 6) (↑(s i) % 6) (↑(s j) % 6) (↑(s j) % 6) else 0) - if t = s * Equiv.swap i j then J (↑(s i) % 6) (↑(s j) % 6) (↑(s j) % 6) (↑(s i) % 6) else 0) = …
  refine sum_congr rfl fun t _=>?_
  --> t : Pm;  x✝ : t ∈ Gr
  --> ⊢ … = sg s * sg t * (J (↑(s i) % 6) (↑(t i) % 6) (↑(s j) % 6) (↑(t j) % 6) * ∏ k, if k = i ∨ k = j then 1 else if s k = t k then 1 else 0)
  by_cases a:t=s
  --> a : t = s
  · simp [a,h,sg2]
  --> a : ¬t = s
  by_cases b:t=s*Equiv.swap i j
  --> b : t = s * Equiv.swap i j
  · rw [if_neg a,if_pos b,b,sgs s h,prod_eq_one (fun k _=>by rw [Equiv.Perm.mul_apply];grind)];/-> ⊢ 0 - … = sg s * -sg s * (J (↑(s i) % 6) (↑((s * Equiv.swap i j) i) % 6) (↑(s j) % 6) (↑((s * Equiv.swap i j) j) % 6) * 1) -/ simp [sg2]
  --> b : ¬t = s * Equiv.swap i j
  have:=mt (two s t i j) (not_or.2 ⟨a,b⟩)
  --> this : ¬∀ (k : N), k ≠ i → k ≠ j → s k = t k
  push Not at this
  --> this : ∃ k, k ≠ i ∧ k ≠ j ∧ s k ≠ t k
  obtain ⟨k,c,d,e⟩:=this
  --> k : N;  c : k ≠ i;  d : k ≠ j;  e : s k ≠ t k
  rw [prod_eq_zero (mem_univ k) (by simp [c,d,e])];/-> ⊢ … = sg s * sg t * (… * 0) -/ simp [a,b]
@[fun_prop] lemma sΨ : ContDiff ℝ (⊤:ℕ∞) Ψ := by unfold Ψ Sl;/-> ⊢ ContDiff ℝ ↑⊤ fun x => ∑ s ∈ Gr, sg s * ∏ k, (fun x => orb) k (↑(s k) % 6) (x k) -/ fun_prop
lemma pΨ : Pauli 6 Ψ := by
  intro i j h e x
  --> i j : Fin 12;  h : i ≠ j;  e : ↑i < 6 ↔ ↑j < 6;  x : Fin 12 → Space
  --> ⊢ Ψ (x ∘ ⇑(Equiv.swap i j)) = -Ψ x
  have g (s) (k:s∈Gr) := (Gs k i j).2 (by omega)
  --> g : ∀ s ∈ Gr, s * Equiv.swap i j ∈ Gr
  unfold Ψ Sl;rw [←sum_neg_distrib]
  --> ⊢ ∑ s ∈ Gr, sg s * ∏ k, (fun x => orb) k (↑(s k) % 6) ((x ∘ ⇑(Equiv.swap i j)) k) = ∑ x_1 ∈ Gr, -(sg x_1 * ∏ k, (fun x => orb) k (↑(x_1 k) % 6) (x k))
  refine sum_nbij' (·*Equiv.swap i j) (·*Equiv.swap i j) g g (by simp) (by simp) fun s _=>?_
  --> s : Pm;  x✝ : s ∈ Gr
  --> ⊢ … = -(sg (s * Equiv.swap i j) * ∏ k, (fun x => orb) k (↑((s * Equiv.swap i j) k) % 6) (x k))
  rw [sgs s h,←Equiv.prod_comp (Equiv.swap i j)];/-> ⊢ sg s * ∏ i_1, (fun x => orb) ((Equiv.swap i j) i_1) (↑(s ((Equiv.swap i j) i_1)) % 6) ((x ∘ ⇑(Equiv.swap i j)) ((Equiv.swap i j) i_1)) = -(-sg s * …) -/ simp
def dir (i:N) (k:Fin 3) : Cf := Pi.single i (ek k)
lemma ld {f:Cf→ℝ} (h:ContDiff ℝ (⊤:ℕ∞) f) {x v d} (k:HasDerivAt (fun t:ℝ=>f (x+t•v)) d 0) : fderiv ℝ f x v=d :=
  HasDerivAt.unique ((h.differentiable (by simp) x).hasFDerivAt.hasLineDerivAt v) k
lemma kΨ (F:Facts) (i k) : I (fun x=>fderiv ℝ Ψ x (dir i k)^2) (∑s∈Gr,TT ((s i).val%6) ((s i).val%6) k) := by
  refine (one F i (dor · k) (fun _=>1) _ fun a b=>IT F _ _ k).c (fun x=>?_) rfl
  --> x : Cf
  --> ⊢ (fderiv ℝ Ψ x) (dir i k) ^ 2 = Sl (fun k_1 => if k_1 = i then fun x => dor x k else orb) x ^ 2 * 1
  rw [mul_one];congr 1
  --> ⊢ (fderiv ℝ Ψ x) (dir i k) = Sl (fun k_1 => if k_1 = i then fun x => dor x k else orb) x
  refine ld sΨ (HasDerivAt.fun_sum fun s _=>HasDerivAt.const_mul _ ?_)
  --> s : Pm;  x✝ : s ∈ Gr
  --> ⊢ HasDerivAt (fun t => ∏ k_1, (fun x => orb) k_1 (↑(s k_1) % 6) ((x + t • dir i k) k_1)) (∏ k_1, (fun k_2 => if k_2 = i then fun x => dor x k else orb) k_1 (↑(s k_1) % 6) (x k_1)) 0
  simp only [Fin.prod_univ_succAbove _ i,dir,Pi.add_apply,Pi.smul_apply,Pi.single_apply,Fin.succAbove_ne,if_true,if_false,smul_zero,add_zero]
  --> ⊢ HasDerivAt (fun t => orb (↑(s i) % 6) (x i + t • ek k) * ∏ x_1, orb (↑(s (Fin.succAbove i x_1)) % 6) (x (Fin.succAbove i x_1))) (dor (↑(s i) % 6) k (x i) * ∏ x_1, orb (↑(s (Fin.succAbove i x_1)) % 6) (x (Fin.succAbove i x_1))) 0
  exact (dorb _ _ _).mul_const _
lemma nΨ (F:Facts) : I (fun x=>Ψ x^2) Gr.card := by
  simpa [Ψ] using one F 0 orb (fun _=>1) (fun a b=>if a%6=b%6 then 1 else 0) (by simpa using orth F)
abbrev mol := molecule 12 6 nuclei
lemma pot (x) : mol.potential x=(∑i,∑j,‖x i-x j‖⁻¹)/2-(∑i,∑a∈range 6,Z a*‖x i-vec (R a)‖⁻¹)+nr := by
  have e:nuclei=[0,1,2,3,4,5].map fun a=>(Z a,vec (R a)) := by
    simp [nuclei,Z,vec,funext_iff,Fin.forall_fin_succ,R,sel]
  have n:nuclearRepulsion nuclei=nr := by
    simp only [nr,←vd,sqrt_sq (norm_nonneg _)];simp [e,nuclearRepulsion,sum_range_succ];ring
  have p:(∑i,∑j,‖x i-x j‖⁻¹)=(∑i,∑j,if j < i then ‖x i-x j‖⁻¹ else 0)*2 := by
    rw [mul_two];conv_rhs => rhs;rw [sum_comm]
    --> ⊢ ∑ i, ∑ j, ‖x i - x j‖⁻¹ = … + ∑ y, ∑ x_1, if y < x_1 then ‖x x_1 - x y‖⁻¹ else 0
    simp only [←sum_add_distrib];congr! 2 with i _ j
    --> i : Fin 12;  a✝¹ : i ∈ univ;  j : Fin 12;  a✝ : j ∈ univ
    --> ⊢ ‖x i - x j‖⁻¹ = (if j < i then ‖x i - x j‖⁻¹ else 0) + if i < j then ‖x j - x i‖⁻¹ else 0
    rcases lt_trichotomy i j with h|h|h
    --> h : i < j
    · simp [h,h.not_gt,norm_sub_rev]
    --> h : i = j
    · simp [h]
    --> h : j < i
    · simp [h,h.not_gt]
  simp only [molecule,coulomb,n,p,sum_sub_distrib];congr 2
  --> ⊢ ∑ x_1, ∑ j < x_1, 1 / ‖x x_1 - x j‖ = (∑ i, ∑ j, if j < i then ‖x i - x j‖⁻¹ else 0) * 2 / 2
  · simp [←sum_filter,filter_gt_eq_Iio]
  --> ⊢ ∑ x_1, (List.map (fun n => n.1 / ‖x x_1 - n.2‖) nuclei).sum = ∑ i, ∑ a ∈ range 6, Z a * ‖x i - vec (R a)‖⁻¹
  · simp [e,sum_range_succ,div_eq_mul_inv,add_assoc]
lemma kin (f x) : kinetic mol.mass f x=∑i,∑k,fderiv ℝ f x (dir i k)^2/2 := by simp [kinetic,molecule,dir,ek]
lemma Ipot {f:Cf→ℝ} {p:N→N→ℝ} {q:N→ℕ→ℝ} {n} (a:∀i j,I (fun x=>f x*‖x i-x j‖⁻¹) (p i j)) (b:∀i c,I (fun x=>f x*‖x i-vec (R c)‖⁻¹) (q i c)) (c:I f n) : I (fun x=>mol.potential x*f x) (1/2*(∑i,∑j,p i j)-(∑i,∑c∈range 6,Z c*q i c)+nr*n) := by
  refine ((((I.s univ fun i _=>I.s univ fun j _=>a i j).m (1/2)).sub (I.s univ fun i _=>I.s (range 6) fun c _=>(b i c).m (Z c))).add (c.m nr)).c (fun x=>?_) rfl
  --> x : Cf
  --> ⊢ mol.potential x * f x = 1 / 2 * ∑ i, ∑ i_1, f x * ‖x i - x i_1‖⁻¹ - ∑ i, ∑ i_1 ∈ range 6, Z i_1 * (f x * ‖x i - vec (R i_1)‖⁻¹) + nr * f x
  simp only [pot,mul_left_comm (Z _) (f x),←mul_sum];/-> ⊢ ((∑ i, ∑ j, ‖x i - x j‖⁻¹) / 2 - ∑ i, ∑ a ∈ range 6, Z a * ‖x i - vec (R a)‖⁻¹ + nr) * f x = 1 / 2 * (f x * ∑ i, ∑ i_1, ‖x i - x i_1‖⁻¹) - f x * ∑ i, ∑ i_1 ∈ range 6, Z i_1 * ‖x i - vec (R i_1)‖⁻¹ + nr * f x -/ ring
def UB := (∑i∈range 12,H1 i)+(∑i∈range 12,∑j∈range 12,H2 i j)/2+nr
lemma eΨ (F:Facts) : Integrable (fun x=>mol.potential x*Ψ x^2) ∧ mol.energy Ψ=Gr.card*UB := by
  have p:=Ipot (pair F) (q:=fun i c=>∑s∈Gr,AA ((s i).val%6) ((s i).val%6) c) (fun i c=>by simpa [Ψ] using one F i orb _ _ fun a b=>IA F _ _ c) (nΨ F)
  --> p : I (fun x => mol.potential x * Ψ x ^ 2) (1 / 2 * ∑ i, ∑ j, ∑ s ∈ Gr, H2 ↑(s i) ↑(s j) - ∑ i, ∑ c ∈ range 6, Z c * ∑ s ∈ Gr, AA (↑(s i) % 6) (↑(s i) % 6) c + nr * ↑(#Gr))
  refine ⟨p.i,((((I.s univ fun i _=>I.s univ fun k _=>kΨ F i k).m (1/2)).add p).c (fun x=>by simp only [kin,←sum_div];ring) ?_).e⟩
  --> ⊢ ↑(#Gr) * UB = 1 / 2 * ∑ i, ∑ i_1, ∑ s ∈ Gr, TT (↑(s i) % 6) (↑(s i) % 6) ↑i_1 + (1 / 2 * ∑ i, ∑ j, ∑ s ∈ Gr, H2 ↑(s i) ↑(s j) - ∑ i, ∑ c ∈ range 6, Z c * ∑ s ∈ Gr, AA (↑(s i) % 6) (↑(s i) % 6) c + nr * ↑(#Gr))
  have r {ι:Type} (t:Finset ι) (f:N→ι→ℝ) : ∑i,∑k∈t,∑s∈Gr,f (s i) k=Gr.card*∑i,∑k∈t,f i k := by
    simp only [sum_comm (t:=Gr)];rw [←nsmul_eq_mul,←sum_const]
    --> ⊢ ∑ y ∈ Gr, ∑ x, ∑ x_1 ∈ t, f (y x) x_1 = ∑ _x ∈ Gr, ∑ i, ∑ k ∈ t, f i k
    exact sum_congr rfl fun s _=>Equiv.sum_comp s fun i=>∑k∈t,f i k
  have q : ∑i,∑j,∑s∈Gr,H2 (s i) (s j)=Gr.card*∑i:N,∑j:N,H2 i j := by
    simp only [sum_comm (t:=Gr)];rw [←nsmul_eq_mul,←sum_const]
    --> ⊢ ∑ y ∈ Gr, ∑ x, ∑ x_1, H2 ↑(y x) ↑(y x_1) = ∑ _x ∈ Gr, ∑ i, ∑ j, H2 ↑i ↑j
    exact sum_congr rfl fun s _=>Fintype.sum_equiv s _ _ fun i=>Fintype.sum_equiv s _ _ fun j=>rfl
  simp only [mul_sum Gr]
  --> ⊢ ↑(#Gr) * UB = … + (… - ∑ x, ∑ x_1 ∈ range 6, ∑ i ∈ Gr, Z x_1 * AA (↑(i x) % 6) (↑(i x) % 6) x_1 + nr * ↑(#Gr))
  rw [q,r univ (fun i (k:Fin 3)=>TT (i.val%6) (i.val%6) k),r _ fun i c=>Z c*AA (i.val%6) (i.val%6) c]
  --> ⊢ ↑(#Gr) * UB = 1 / 2 * (↑(#Gr) * ∑ i, ∑ k, TT (↑i % 6) (↑i % 6) ↑k) + (1 / 2 * (↑(#Gr) * ∑ i, ∑ j, H2 ↑i ↑j) - ↑(#Gr) * ∑ i, ∑ k ∈ range 6, Z k * AA (↑i % 6) (↑i % 6) k + nr * ↑(#Gr))
  simp only [UB,H1,sum_range,sum_sub_distrib,←sum_div];/-> ⊢ ↑(#Gr) * ((∑ i, ∑ i_1, TT (↑i % 6) (↑i % 6) ↑i_1) / 2 - ∑ i, ∑ i_1, Z ↑i_1 * AA (↑i % 6) (↑i % 6) ↑i_1 + (∑ i, ∑ i_1, H2 ↑i ↑i_1) / 2 + nr) = … + (… - ↑(#Gr) * ∑ x, ∑ i, Z ↑i * AA (↑x % 6) (↑x % 6) ↑i + nr * ↑(#Gr)) -/ ring
def bu : ContDiffBump (0:Space) := ⟨1,2,one_pos,one_lt_two⟩
def ch (x:Cf) := ∏i,bu (x i)
@[fun_prop] lemma sch : ContDiff ℝ (⊤:ℕ∞) ch := contDiff_prod fun i _=>bu.contDiff.comp (by fun_prop)
lemma cch : HasCompactSupport ch := by
  refine .intro (isCompact_closedBall 0 2) fun x h=>?_
  --> x : Cf;  h : x ∉ Metric.closedBall 0 2  ⊢ ch x = 0
  rw [mem_closedBall_zero_iff,pi_norm_le_iff_of_nonneg two_pos.le] at h
  --> h : ¬∀ (i : N), ‖x i‖ ≤ 2
  push Not at h;obtain ⟨i,h⟩:=h
  --> i : N;  h : 2 < ‖x i‖
  exact prod_eq_zero (mem_univ i) (bu.zero_of_le_dist (by simpa [bu] using h.le))
lemma vari (B:BddBelow (mol.energy '' {f|mol.IsState f})) {f:Cf→ℝ} (s:ContDiff ℝ (⊤:ℕ∞) f) (c:HasCompactSupport f) (p:Pauli 6 f) (n:0<∫x,f x^2) : quantity ≤ mol.energy f/∫x,f x^2 := by
  obtain ⟨a,e⟩:∃a:ℝ,a^2=(∫x,f x^2)⁻¹ := ⟨_,sq_sqrt (by positivity)⟩
  refine csInf_le B ⟨fun x=>a*f x,⟨by fun_prop,c.mul_left,fun i j h k x=>by simp [p i j h k x],by simp only [mul_pow,integral_const_mul,e,inv_mul_cancel₀ n.ne']⟩,?_⟩
  --> ⊢ ((molecule 12 6 nuclei).energy fun x => a * f x) = mol.energy f / ∫ (x : Cf), f x ^ 2
  rw [div_eq_inv_mul,←e];unfold Particles.energy;rw [←integral_const_mul];congr 1;ext x
  --> x : Fin 12 → Space
  --> ⊢ kinetic (molecule 12 6 nuclei).mass (fun x => a * f x) x + (molecule 12 6 nuclei).potential x * (fun x => a * f x) x ^ 2 = a ^ 2 * (kinetic mol.mass f x + mol.potential x * f x ^ 2)
  simp only [kin,fderiv_const_mul (s.differentiable (by simp) x),ContinuousLinearMap.smul_apply,smul_eq_mul,mul_pow,←sum_div,←mul_sum];/-> ⊢ (a ^ 2 * ∑ i, ∑ i_1, (fderiv ℝ f x) (dir i i_1) ^ 2) / 2 + (molecule 12 6 nuclei).potential x * (a ^ 2 * f x ^ 2) = a ^ 2 * ((∑ i, ∑ i_1, (fderiv ℝ f x) (dir i i_1) ^ 2) / 2 + mol.potential x * f x ^ 2) -/ ring
lemma ic {f g:Cf→ℝ} (c:HasCompactSupport f) (a:Continuous f) (b:Continuous g) : Integrable fun x=>g x*f x := (b.mul a).integrable_of_hasCompactSupport c.mul_left
lemma II {f:Cf→ℝ} (h:Integrable f) : I f (∫x,f x) := ⟨h,rfl⟩
lemma ik {f:Cf→ℝ} (s:ContDiff ℝ (⊤:ℕ∞) f) (c:HasCompactSupport f) (v) : Integrable fun x=>fderiv ℝ f x v^2 := by
  have:=s.continuous_fderiv (by simp)
  --> this : Continuous (fderiv ℝ f)
  simp only [sq];/-> ⊢ Integrable (fun x => (fderiv ℝ f x) v * (fderiv ℝ f x) v) volume -/ exact ic (c.fderiv_apply ℝ v) (by fun_prop) (by fun_prop)
lemma ens {f:Cf→ℝ} (s:ContDiff ℝ (⊤:ℕ∞) f) (c:HasCompactSupport f) (h:Integrable fun x=>mol.potential x*f x^2) : mol.energy f=1/2*(∑i,∑k,∫x,fderiv ℝ f x (dir i k)^2)+∫x,mol.potential x*f x^2 :=
  ((((I.s univ fun i _=>I.s univ fun k _=>II (ik s c (dir i k))).m (1/2)).add (II h)).c (fun x=>by simp only [kin,←sum_div];ring) rfl).e
lemma upper (F:Facts) (B:BddBelow (mol.energy '' {f|mol.IsState f})) : quantity ≤ UB := by
  let f (t:ℝ) (x) := ch (t•x)*Ψ x
  have s (t) : ContDiff ℝ (⊤:ℕ∞) (f t) := by unfold f;/-> ⊢ ContDiff ℝ ↑⊤ fun x => ch (t • x) * Ψ x -/ fun_prop
  have c0:ch 0=1 := prod_eq_one fun i _=>bu.one_of_mem_closedBall (by simp [bu])
  have f0:f 0=Ψ := by ext x;/-> x : Cf  ⊢ f 0 x = Ψ x -/ simp [f,c0]
  have c1:=sch.continuous
  --> c1 : Continuous ch
  have c2:=sch.continuous_fderiv (by simp)
  --> c2 : Continuous (fderiv ℝ ch)
  have b (x) : ch x^2 ≤ 1 := pow_le_one₀ (prod_nonneg fun _ _=>bu.nonneg) (prod_le_one (fun _ _=>bu.nonneg) fun _ _=>bu.le_one)
  have w (V:Cf→ℝ) (h:Integrable fun x=>V x*Ψ x^2) : (∀t,Integrable fun x=>V x*f t x^2)∧Continuous fun t=>∫x,V x*f t x^2 := by
    simp only [f,mul_pow,mul_left_comm (V _)]
    --> ⊢ (∀ (t : ℝ), Integrable (fun x => ch (t • x) ^ 2 * (V x * Ψ x ^ 2)) volume) ∧ Continuous fun t => ∫ (x : Cf), ch (t • x) ^ 2 * (V x * Ψ x ^ 2)
    have m (t:ℝ) : AEStronglyMeasurable (fun x=>ch (t•x)^2*(V x*Ψ x^2)) volume := (Continuous.aestronglyMeasurable (by fun_prop)).mul h.1
    have l (t:ℝ) : ∀ᵐx,‖ch (t•x)^2*(V x*Ψ x^2)‖ ≤ ‖V x*Ψ x^2‖ := .of_forall fun x=>by rw [norm_mul,norm_of_nonneg (sq_nonneg _)];/-> t : ℝ;  x : Cf  ⊢ ch (t • x) ^ 2 * ‖V x * Ψ x ^ 2‖ ≤ ‖V x * Ψ x ^ 2‖ -/ exact mul_le_of_le_one_left (norm_nonneg _) (b _)
    exact ⟨fun t=>h.mono (m t) (l t),continuous_of_dominated m l h.norm (.of_forall fun x=>by fun_prop)⟩
  have d (t x v) : fderiv ℝ (f t) x v=ch (t•x)*fderiv ℝ Ψ x v+Ψ x*(t*fderiv ℝ ch (t•x) v) := by
    have h:HasFDerivAt (f t) _ x:=((sch.differentiable (by simp) _).hasFDerivAt.comp x ((hasFDerivAt_id x).const_smul t)).mul (sΨ.differentiable (by simp) x).hasFDerivAt
    --> h : HasFDerivAt (f t) ((ch ∘ (t • id)) x • fderiv ℝ Ψ x + Ψ x • fderiv ℝ ch ((t • id) x) ∘SL (t • ContinuousLinearMap.id ℝ Cf)) x
    rw [h.fderiv];/-> ⊢ ((ch ∘ (t • id)) x • fderiv ℝ Ψ x + Ψ x • fderiv ℝ ch ((t • id) x) ∘SL (t • ContinuousLinearMap.id ℝ Cf)) v = … -/ simp
  have k (i k) : ContinuousAt (fun t=>∫x,fderiv ℝ (f t) x (dir i k)^2) 0 := by
    obtain ⟨C,hC⟩:=(cch.fderiv_apply ℝ (dir i k)).exists_bound_of_continuous (by fun_prop)
    --> C : ℝ;  hC : ∀ (x : Cf), ‖(fderiv ℝ ch x) (dir i k)‖ ≤ C
    refine continuousAt_of_dominated (.of_forall fun t=>by have:=(s t).continuous_fderiv (by simp);exact Continuous.aestronglyMeasurable (by fun_prop)) ?_ (((kΨ F i k).add ((nΨ F).m (C^2))).m 2).i (.of_forall fun x=>by simp only [d];/-> x : Cf  ⊢ ContinuousAt (fun x_1 => (ch (x_1 • x) * (fderiv ℝ Ψ x) (dir i k) + Ψ x * (x_1 * (fderiv ℝ ch (x_1 • x)) (dir i k))) ^ 2) 0 -/ exact Continuous.continuousAt (by fun_prop))
    --> ⊢ ∀ᶠ (x : ℝ) in 𝓝 0, ∀ᵐ (a : Cf), ‖(fderiv ℝ (f x) a) (dir i k) ^ 2‖ ≤ 2 * ((fderiv ℝ Ψ a) (dir i k) ^ 2 + C ^ 2 * Ψ a ^ 2)
    filter_upwards [Metric.closedBall_mem_nhds (0:ℝ) one_pos] with t ht
    --> t : ℝ;  ht : t ∈ Metric.closedBall 0 1
    --> ⊢ ∀ᵐ (a : Cf), ‖(fderiv ℝ (f t) a) (dir i k) ^ 2‖ ≤ 2 * ((fderiv ℝ Ψ a) (dir i k) ^ 2 + C ^ 2 * Ψ a ^ 2)
    refine .of_forall fun x=>?_
    --> x : Cf  ⊢ ‖(fderiv ℝ (f t) x) (dir i k) ^ 2‖ ≤ 2 * ((fderiv ℝ Ψ x) (dir i k) ^ 2 + C ^ 2 * Ψ x ^ 2)
    have h:=pow_le_pow_left₀ (by positivity) (mul_le_mul (mem_closedBall_zero_iff.1 ht) (hC (t•x)) (norm_nonneg _) one_pos.le) 2
    --> h : (‖t‖ * ‖(fderiv ℝ ch (t • x)) (dir i k)‖) ^ 2 ≤ (1 * C) ^ 2
    simp only [mul_pow,norm_eq_abs,sq_abs] at h
    --> h : t ^ 2 * (fderiv ℝ ch (t • x)) (dir i k) ^ 2 ≤ 1 ^ 2 * C ^ 2
    rw [norm_of_nonneg (sq_nonneg _),d]
    --> ⊢ (ch (t • x) * (fderiv ℝ Ψ x) (dir i k) + Ψ x * (t * (fderiv ℝ ch (t • x)) (dir i k))) ^ 2 ≤ …
    linarith [mul_le_mul_of_nonneg_right h (sq_nonneg (Ψ x)),mul_le_mul_of_nonneg_right (b (t•x)) (sq_nonneg (fderiv ℝ Ψ x (dir i k))),sq_nonneg (ch (t•x)*fderiv ℝ Ψ x (dir i k)-Ψ x*(t*fderiv ℝ ch (t•x) (dir i k)))]
  have n:=(w (fun _=>1) ((nΨ F).m 1).i).2.tendsto 0
  --> n : Tendsto (fun t => ∫ (x : Cf), 1 * f t x ^ 2) (𝓝 0) (𝓝 (∫ (x : Cf), 1 * f 0 x ^ 2))
  simp only [one_mul,f0,(nΨ F).e] at n
  --> n : Tendsto (fun t => ∫ (x : Cf), f t x ^ 2) (𝓝 0) (𝓝 ↑(#Gr))
  have v:=w _ (eΨ F).1
  --> v : (∀ (t : ℝ), Integrable (fun x => mol.potential x * f t x ^ 2) volume) ∧ Continuous fun t => ∫ (x : Cf), mol.potential x * f t x ^ 2
  have e:=((tendsto_finset_sum univ fun i _=>tendsto_finset_sum univ fun j _=>(k i j).tendsto).const_mul (1/2)).add (v.2.tendsto 0)
  --> e : Tendsto (fun x => (1 / 2 * ∑ c, ∑ c_1, ∫ (x_1 : Cf), (fderiv ℝ (f x) x_1) (dir c c_1) ^ 2) + ∫ (x_1 : Cf), mol.potential x_1 * f x x_1 ^ 2) (𝓝 0) (𝓝 ((1 / 2 * ∑ c, ∑ c_1, ∫ (x : Cf), (fderiv ℝ (f 0) x) (dir c c_1) ^ 2) + ∫ (x : Cf), mol.potential x * f 0 x ^ 2))
  have E:mol.energy Ψ=_:=((((I.s univ fun i _=>I.s univ fun k _=>II (kΨ F i k).i).m (1/2)).add (II (eΨ F).1)).c (fun x=>by simp only [kin,←sum_div];ring) rfl).e
  --> E : mol.energy Ψ = (1 / 2 * ∑ i, ∑ i_1, ∫ (x : Cf), (fderiv ℝ Ψ x) (dir i i_1) ^ 2) + ∫ (x : Cf), mol.potential x * Ψ x ^ 2
  rw [f0,←E,(eΨ F).2] at e
  --> e : Tendsto … (𝓝 0) (𝓝 (↑(#Gr) * UB))
  have p:(0:ℝ)<Gr.card := Nat.cast_pos.2 (card_pos.2 ⟨1,mG.2 fun _=>rfl⟩)
  have l:=e.div n p.ne'
  --> l : Tendsto ((fun x => (1 / 2 * ∑ c, ∑ c_1, ∫ (x_1 : Cf), (fderiv ℝ (f x) x_1) (dir c c_1) ^ 2) + ∫ (x_1 : Cf), mol.potential x_1 * f x x_1 ^ 2) / fun t => ∫ (x : Cf), f t x ^ 2) (𝓝 0) (𝓝 (↑(#Gr) * UB / ↑(#Gr)))
  rw [mul_div_cancel_left₀ _ p.ne'] at l
  --> l : Tendsto … (𝓝 0) (𝓝 UB)
  refine ge_of_tendsto (l.mono_left (nhdsWithin_le_nhds (s:=Set.Ioi 0))) ?_
  --> ⊢ ∀ᶠ (c : ℝ) in 𝓝[>] 0, quantity ≤ ((fun x => (1 / 2 * ∑ c, ∑ c_1, ∫ (x_1 : Cf), (fderiv ℝ (f x) x_1) (dir c c_1) ^ 2) + ∫ (x_1 : Cf), mol.potential x_1 * f x x_1 ^ 2) / fun t => ∫ (x : Cf), f t x ^ 2) c
  filter_upwards [self_mem_nhdsWithin,nhdsWithin_le_nhds (n.eventually (lt_mem_nhds p))] with t ht hn
  --> t : ℝ;  ht : t ∈ Set.Ioi 0;  hn : 0 < ∫ (x : Cf), f t x ^ 2  ⊢ quantity ≤ … t
  have c:HasCompactSupport (f t) := (cch.comp_smul (ne_of_gt ht)).mul_right
  refine (vari B (s t) c (fun i j a b x=>?_) hn).trans_eq (by rw [ens (s t) c (v.1 t)];/-> ⊢ ((1 / 2 * ∑ i, ∑ k, ∫ (x : Cf), (fderiv ℝ (f t) x) (dir i k) ^ 2) + ∫ (x : Fin 12 → Space), mol.potential x * f t x ^ 2) / ∫ (x : Cf), f t x ^ 2 = … -/ rfl)
  --> i j : Fin 12;  a : i ≠ j;  b : ↑i < 6 ↔ ↑j < 6;  x : Fin 12 → Space
  --> ⊢ f t (x ∘ ⇑(Equiv.swap i j)) = -f t x
  have:ch (t•(x∘Equiv.swap i j))=ch (t•x) := Equiv.prod_comp (Equiv.swap i j) fun k=>bu (t•x k)
  simp only [f,this,pΨ i j a b x,mul_neg]
lemma xp (i a) : 0<X i a := exp_pos _
lemma Om {a b r s:ℝ} (ha:0<a) (hb:0<b) (h:0 ≤ r) (k:r ≤ s) : O a b (s^2) ≤ O a b (r^2) := by
  simp only [O,neg_mul];gcongr
lemma Um (a) {r s:ℝ} (h:0 ≤ r) (k:r ≤ s) : U a s ≤ U a r := sum_le_sum fun m _=>mul_le_mul_of_nonneg_left (mul_le_mul_of_nonneg_left (Om (xp _ _) (xp _ _) h k) (xp _ _).le) (xp _ _).le
lemma U0 (a s) : 0 ≤ U a s := by unfold U O X;/-> ⊢ 0 ≤ ∑ m ∈ range 6, rexp (pa 4 m) * (rexp (pa (6 + m) a) * (√(π / (rexp (pa 5 m) + rexp (pa (12 + m) a))) ^ 3 * rexp (-(rexp (pa 5 m) * rexp (pa (12 + m) a) / (rexp (pa 5 m) + rexp (pa (12 + m) a))) * s ^ 2))) -/ positivity
lemma Qm (a) {r s:ℝ} (h:0 ≤ r) (k:r ≤ s) : Q a s ≤ Q a r := by have:=h.trans k;unfold Q X;/-> this : 0 ≤ s  ⊢ rexp (pa 1 a) / (rexp (pa 2 a) * (s + rexp (pa 2 a))) + rexp (pa 1 a) / (s + rexp (pa 2 a)) ^ 2 / 2 + (rexp (pa 0 a) + rexp (pa 1 a) / (s + rexp (pa 2 a))) ^ 2 / 2 ≤ rexp (pa 1 a) / (rexp (pa 2 a) * (r + rexp (pa 2 a))) + rexp (pa 1 a) / (r + rexp (pa 2 a)) ^ 2 / 2 + (rexp (pa 0 a) + rexp (pa 1 a) / (r + rexp (pa 2 a))) ^ 2 / 2 -/ gcongr
lemma pm (a) {r s:ℝ} (h:0 ≤ r) (k:r ≤ s) : ph a s ≤ ph a r := by unfold ph X;/-> ⊢ rexp (pa 3 a - rexp (pa 0 a) * s - rexp (pa 1 a) * log (s + rexp (pa 2 a))) ≤ rexp (pa 3 a - rexp (pa 0 a) * r - rexp (pa 1 a) * log (r + rexp (pa 2 a))) -/ gcongr
lemma pp (a s) : 0<ph a s := exp_pos _
lemma zp (a) : 0 ≤ Z a := by unfold Z;positivity
lemma grid {r:ℝ} (h:0 ≤ r) (k:r<200) : ∃i:ℕ,i<1600000∧i/8000 ≤ r∧r ≤ (i+1:ℕ)/8000 := by
  refine ⟨⌊r*8000⌋₊,(Nat.floor_lt (by positivity)).2 (by push_cast;linarith),?_,?_⟩
  --> ⊢ ↑⌊r * 8000⌋₊ / 8000 ≤ r
  · linarith [Nat.floor_le (show 0 ≤ r*8000 by positivity)]
  --> ⊢ r ≤ ↑(⌊r * 8000⌋₊ + 1) / 8000
  · push_cast;/-> ⊢ r ≤ (↑⌊r * 8000⌋₊ + 1) / 8000 -/ linarith [Nat.lt_floor_add_one (r*8000)]
lemma QU (F:Facts) {a} (ha:a<6) {s:ℝ} (h:0 ≤ s) : ee a+Q a s ≤ U a s := by
  rcases lt_or_ge s 200 with k|k
  --> k : s < 200
  · obtain ⟨i,b,c,d⟩:=grid h k
    --> i : ℕ;  b : i < 1600000;  c : ↑i / 8000 ≤ s;  d : s ≤ ↑(i + 1) / 8000
    linarith [F.2.2.2.1 a ha i b,Qm a (by positivity) c,Um a h d]
  --> k : 200 ≤ s
  · linarith [(F.2.2.1 a ha).2.2,Qm a (by norm_num) k,U0 a s]
lemma Wl (F:Facts) {r:ℝ} (h:0<r) : W r ≤ r⁻¹ := by
  rw [←one_div,le_div_iff₀ h]
  --> ⊢ W r * r ≤ 1
  rcases lt_or_ge r 200 with k|k
  --> k : r < 200
  · obtain ⟨i,b,c,d⟩:=grid h.le k
    --> i : ℕ;  b : i < 1600000;  c : ↑i / 8000 ≤ r;  d : r ≤ ↑(i + 1) / 8000
    refine le_trans (mul_le_mul ?_ d h.le (by unfold W O X;positivity)) (F.2.2.2.2.1 i b).le
    --> ⊢ W r ≤ W (↑i / 8000)
    exact sum_le_sum fun m _=>mul_le_mul_of_nonneg_left (Om (xp _ _) (xp _ _) (by positivity) c) (xp _ _).le
  --> k : 200 ≤ r
  have:W r*r^2 ≤ 200 := by
    refine le_trans ?_ F.2.2.2.2.2.1.le
    --> ⊢ W r * r ^ 2 ≤ ∑ m ∈ range 6, X 4 m * √(π / (X 5 m + X 5 m)) ^ 3 / (X 5 m * X 5 m / (X 5 m + X 5 m))
    rw [W,sum_mul];refine sum_le_sum fun m _=>?_
    --> m : ℕ;  x✝ : m ∈ range 6  ⊢ X 4 m * O (X 5 m) (X 5 m) (r ^ 2) * r ^ 2 ≤ …
    have q (a b c:ℝ) (ha:0 ≤ a) (hb:0 ≤ b) (hc:0<c) : a*(b*exp (-c*r^2))*r^2 ≤ a*b/c := by
      have:exp (-c*r^2)*(c*r^2) ≤ 1 := by rw [neg_mul,exp_neg,inv_mul_le_one₀ (exp_pos _)];/-> ⊢ c * r ^ 2 ≤ rexp (c * r ^ 2) -/ linarith [add_one_le_exp (c*r^2)]
      rw [le_div_iff₀ hc];/-> ⊢ a * (b * rexp (-c * r ^ 2)) * r ^ 2 * c ≤ a * b -/ linarith [mul_le_mul_of_nonneg_left this (mul_nonneg ha hb)]
    apply q <;> unfold X <;> positivity
  nlinarith
def Loc (s:ℕ→ℝ) := ∑a∈range 6,ph a (s a)*(ee a-ee 6+(∑b∈range 6,U b (s b))-U a (s a)+(eta a+Z a)/s a-∑b∈range 6,Z b/s b)
def Near (p:Space) (s:ℕ→ℝ) := ∀a,0<s a∧‖p-vec (R a)‖ ≤ s a∧s a ≤ ‖p-vec (R a)‖+0.000001
lemma cellok (F:Facts) {p s} (n:Near p s) {x y z h:ℝ} (hx:|p 0-x| ≤ h) (hy:|p 1-y| ≤ h) (hz:|p 2-z| ≤ h) (c:cell x y z h=1) : 0 ≤ Loc s := by
  have h0:=(abs_nonneg _).trans hx
  --> h0 : 0 ≤ h
  let q:=vec (sel · x y z)
  have r:‖p-q‖ ≤ 1.74*h := by
    apply le_of_sq_le_sq _ (by positivity)
    --> ⊢ ‖p - q‖ ^ 2 ≤ (1.74 * h) ^ 2
    rw [ns];simp [Fin.sum_univ_three,q,vec,sel]
    --> ⊢ (p.ofLp 0 - x) ^ 2 + (p.ofLp 1 - y) ^ 2 + (p.ofLp 2 - z) ^ 2 ≤ (1.74 * h) ^ 2
    have k {u:ℝ} (e:|u| ≤ h) : u^2 ≤ h^2 := sq_le_sq' (abs_le.1 e).1 (abs_le.1 e).2
    linarith [k hx,k hy,k hz,sq_nonneg h]
  unfold cell at c;extract_lets d lo hi f g zz u v t at c
  --> d lo hi f g zz u v t : ℕ → ℝ
  --> c : (if (∑ a ∈ range 6, if 0 < max (v a) (d a - 1.74 * h) then 0 else 1) = 0 then if 0 < ∑ a ∈ range 6, (min (f a * t a) (g a * t a) + if 0 < v a then v a / hi a else v a / lo a) then 1 else 0 else 0) = 1
  have b (a) : lo a ≤ s a∧s a ≤ hi a := by
    have e:d a=‖q-vec (R a)‖ := by rw [←sqrt_sq (norm_nonneg _),vd]
    have:=abs_norm_sub_norm_le (p-vec (R a)) (q-vec (R a))
    --> this : |‖p - vec (R a)‖ - ‖q - vec (R a)‖| ≤ ‖p - vec (R a) - (q - vec (R a))‖
    rw [sub_sub_sub_cancel_right,abs_le] at this
    --> this : -‖p - q‖ ≤ ‖p - vec (R a)‖ - ‖q - vec (R a)‖ ∧ ‖p - vec (R a)‖ - ‖q - vec (R a)‖ ≤ ‖p - q‖
    obtain ⟨i,j,k⟩:=n a
    --> i : 0 < s a;  j : ‖p - vec (R a)‖ ≤ s a;  k : s a ≤ ‖p - vec (R a)‖ + 1e-6
    exact ⟨max_le i.le (by linarith),by unfold hi;/-> ⊢ s a ≤ d a + 1.74 * h + 1e-6 -/ linarith⟩
  have bf (a) : f a ≤ ph a (s a) := pm a (n a).1.le (b a).2
  have bg (a) : ph a (s a) ≤ g a := pm a (le_max_left _ _) (b a).1
  have e:Loc s=∑a∈range 6,(ph a (s a)*(ee a-ee 6+∑b∈range 6,if b=a then 0 else U b (s b)-zz b/s b)+(eta a*ph a (s a)-(Z a-zz a)*∑b∈range 6,if b=a then 0 else ph b (s b))/s a) := by
    simp [Loc,sum_range_succ];ring
  split_ifs at c with c1 c2
  --> c1 : (∑ a ∈ range 6, if 0 < max (v a) (d a - 1.74 * h) then 0 else 1) = 0
  --> c2 : 0 < ∑ a ∈ range 6, (min (f a * t a) (g a * t a) + if 0 < v a then v a / hi a else v a / lo a)
  --> c : 1 = 1
  rw [e];refine c2.le.trans (sum_le_sum fun a ha=>add_le_add ?_ ?_)
  --> a : ℕ;  ha : a ∈ range 6
  --> ⊢ min (f a * t a) (g a * t a) ≤ ph a (s a) * (ee a - ee 6 + ∑ b ∈ range 6, if b = a then 0 else U b (s b) - zz b / s b)
  · trans ph a (s a)*t a
    --> ⊢ min (f a * t a) (g a * t a) ≤ ph a (s a) * t a
    · rcases le_total 0 (t a) with k|k
      --> k : 0 ≤ t a
      exacts [min_le_of_left_le (mul_le_mul_of_nonneg_right (bf a) k),min_le_of_right_le (mul_le_mul_of_nonpos_right (bg a) k)]
    --> ⊢ ph a (s a) * t a ≤ ph a (s a) * (ee a - ee 6 + ∑ b ∈ range 6, if b = a then 0 else U b (s b) - zz b / s b)
    refine mul_le_mul_of_nonneg_left (add_le_add le_rfl (sum_le_sum fun j _=>?_)) (pp _ _).le
    --> j : ℕ;  x✝ : j ∈ range 6  ⊢ (if j = a then 0 else u j) ≤ if j = a then 0 else U j (s j) - zz j / s j
    split_ifs;/-> h✝ : j = a  ⊢ 0 ≤ 0 -/ exact le_rfl
    --> h✝ : ¬j = a  ⊢ u j ≤ U j (s j) - zz j / s j
    refine sub_le_sub (Um j (n j).1.le (b j).2) ?_
    --> ⊢ zz j / s j ≤ if 3e-2 < lo j then Z j / lo j else 0
    unfold zz;split_ifs
    --> h✝ : 3e-2 < lo j  ⊢ Z j / s j ≤ Z j / lo j
    exacts [div_le_div_of_nonneg_left (zp j) (by linarith) (b j).1,by simp]
  --> a : ℕ;  ha : a ∈ range 6
  --> ⊢ (if 0 < v a then v a / hi a else v a / lo a) ≤ (eta a * ph a (s a) - (Z a - zz a) * ∑ b ∈ range 6, if b = a then 0 else ph b (s b)) / s a
  trans v a/s a
  --> ⊢ (if 0 < v a then v a / hi a else v a / lo a) ≤ v a / s a
  · split_ifs with k
    --> k : 0 < v a  ⊢ v a / hi a ≤ v a / s a
    · exact div_le_div_of_nonneg_left k.le (n a).1 (b a).2
    --> k : ¬0 < v a  ⊢ v a / lo a ≤ v a / s a
    have l:0 < max (v a) (d a-1.74*h) := by
      by_contra w;have:=sum_eq_zero_iff.1 c1 a ha;rw [if_neg w] at this;/-> w : ¬0 < max (v a) (d a - 1.74 * h);  this : 1 = 0  ⊢ False -/ omega
    have:=div_le_div_of_nonneg_left (neg_nonneg.2 (not_lt.1 k)) (show 0<lo a from lt_max_of_lt_right ((lt_max_iff.1 l).resolve_left k)) (b a).1
    --> this : -v a / s a ≤ -v a / lo a
    simpa only [neg_div,neg_le_neg_iff] using this
  --> ⊢ v a / s a ≤ (eta a * ph a (s a) - (Z a - zz a) * ∑ b ∈ range 6, if b = a then 0 else ph b (s b)) / s a
  refine div_le_div_of_nonneg_right (sub_le_sub (mul_le_mul_of_nonneg_left (bf a) (F.2.2.1 a (mem_range.1 ha)).1.le) (mul_le_mul_of_nonneg_left (sum_le_sum fun j _=>?_) (by unfold zz;split_ifs <;> simp [zp]))) (n a).1.le
  --> j : ℕ;  x✝ : j ∈ range 6  ⊢ (if j = a then 0 else ph j (s j)) ≤ if j = a then 0 else g j
  split_ifs;exacts [le_rfl,bg j]
lemma treeok (F:Facts) {p s} (n:Near p s) (m) : ∀x y z h:ℝ,|p 0-x| ≤ h→|p 1-y| ≤ h→|p 2-z| ≤ h→tree m x y z h=0→0 ≤ Loc s := by
  induction m with
  --> ⊢ ∀ (x y z h : ℝ), |p.ofLp 0 - x| ≤ h → |p.ofLp 1 - y| ≤ h → |p.ofLp 2 - z| ≤ h → tree 0 x y z h = 0 → 0 ≤ Loc s
  | zero=>intro x y z h _ _ _ t;rw [tree] at t;/-> x y z h : ℝ;  a✝² : |p.ofLp 0 - x| ≤ h;  a✝¹ : |p.ofLp 1 - y| ≤ h;  a✝ : |p.ofLp 2 - z| ≤ h;  t : (if 0 = 0 then 1 else if cell x y z h = 1 then 0 else ∑ i ∈ range 8, tree (0 - 1) (x + (↑(i % 2) - 0.5) * h) (y + (↑(i / 2 % 2) - 0.5) * h) (z + (↑(i / 4) - 0.5) * h) (h / 2)) = 0 -/ simp at t
  | succ m ih=>
    --> ih : ∀ (x y z h : ℝ), |p.ofLp 0 - x| ≤ h → |p.ofLp 1 - y| ≤ h → |p.ofLp 2 - z| ≤ h → tree m x y z h = 0 → 0 ≤ Loc s
    --> ⊢ ∀ (x y z h : ℝ), |p.ofLp 0 - x| ≤ h → |p.ofLp 1 - y| ≤ h → |p.ofLp 2 - z| ≤ h → tree (m + 1) x y z h = 0 → 0 ≤ Loc s
    intro x y z h a b c t
    --> x y z h : ℝ;  a : |p.ofLp 0 - x| ≤ h;  b : |p.ofLp 1 - y| ≤ h;  c : |p.ofLp 2 - z| ≤ h
    --> t : tree (m + 1) x y z h = 0
    rw [tree,if_neg (by omega)] at t
    --> t : (if cell x y z h = 1 then 0 else ∑ i ∈ range 8, tree (m + 1 - 1) (x + (↑(i % 2) - 0.5) * h) (y + (↑(i / 2 % 2) - 0.5) * h) (z + (↑(i / 4) - 0.5) * h) (h / 2)) = 0
    split_ifs at t with e
    --> e : cell x y z h = 1;  t : 0 = 0
    · exact cellok F n a b c e
    --> e : ¬cell x y z h = 1
    --> t : ∑ i ∈ range 8, tree (m + 1 - 1) (x + (↑(i % 2) - 0.5) * h) (y + (↑(i / 2 % 2) - 0.5) * h) (z + (↑(i / 4) - 0.5) * h) (h / 2) = 0
    have q {u v:ℝ} (k:|u-v| ≤ h) : ∃i:ℕ,i<2∧|u-(v+(i-0.5)*h)| ≤ h/2 := by
      rw [abs_le] at k
      --> k : -h ≤ u - v ∧ u - v ≤ h
      rcases le_total u v with l|l
      --> l : u ≤ v
      · refine ⟨0,by omega,abs_le.2 ⟨?_,?_⟩⟩ <;> push_cast <;> linarith
      --> l : v ≤ u
      · refine ⟨1,by omega,abs_le.2 ⟨?_,?_⟩⟩ <;> push_cast <;> linarith
    obtain ⟨i,_,a⟩:=q a;obtain ⟨j,_,b⟩:=q b;obtain ⟨k,_,c⟩:=q c
    --> i : ℕ;  left✝² : i < 2;  a : |p.ofLp 0 - (x + (↑i - 0.5) * h)| ≤ h / 2;  j : ℕ;  left✝¹ : j < 2
    --> b : |p.ofLp 1 - (y + (↑j - 0.5) * h)| ≤ h / 2;  k : ℕ;  left✝ : k < 2
    --> c : |p.ofLp 2 - (z + (↑k - 0.5) * h)| ≤ h / 2
    obtain ⟨l,w,rfl,rfl,rfl⟩:∃l,l<8∧l%2=i∧l/2%2=j∧l/4=k := ⟨i+2*j+4*k,by omega⟩
    exact ih _ _ _ _ a b c (sum_eq_zero_iff.1 t l (mem_range.2 w))
lemma loc (F:Facts) {p s} (n:Near p s) : 0 ≤ Loc s := by
  rcases le_total ‖p‖ 8192 with h|h
  --> h : ‖p‖ ≤ 8192
  · have k (i) : |p i-0| ≤ 8192 := by simpa using (PiLp.norm_apply_le p i).trans h
    exact treeok F n _ _ _ _ _ (k 0) (k 1) (k 2) F.2.2.2.2.2.2.1
  --> h : 8192 ≤ ‖p‖
  have:∑b∈range 6,Z b/s b ≤ 0.003 := by
    trans ∑b∈range 6,Z b/8000
    swap;/-> ⊢ ∑ b ∈ range 6, Z b / 8000 ≤ 3e-3 -/ norm_num [sum_range_succ,Z]
    --> ⊢ ∑ b ∈ range 6, Z b / s b ≤ ∑ b ∈ range 6, Z b / 8000
    refine sum_le_sum fun b hb=>div_le_div_of_nonneg_left (zp b) (by norm_num) ?_
    --> b : ℕ;  hb : b ∈ range 6  ⊢ 8000 ≤ s b
    have:‖vec (R b)‖ ≤ 100 := by
      apply le_of_sq_le_sq _ (by norm_num)
      --> ⊢ ‖vec (R b)‖ ^ 2 ≤ 100 ^ 2
      rw [ns];rw [mem_range] at hb;/-> hb : b < 6  ⊢ ∑ k, (vec (R b)).ofLp k ^ 2 ≤ 100 ^ 2 -/ interval_cases b <;> simp only [Fin.sum_univ_three,vec] <;> norm_num [R,sel]
    linarith [(n b).2.1,norm_sub_norm_le p (vec (R b))]
  refine sum_nonneg fun a ha=>mul_nonneg (pp _ _).le ?_
  --> a : ℕ;  ha : a ∈ range 6
  --> ⊢ 0 ≤ ee a - ee 6 + ∑ b ∈ range 6, U b (s b) - U a (s a) + (eta a + Z a) / s a - ∑ b ∈ range 6, Z b / s b
  obtain ⟨i,j,_⟩:=F.2.2.1 a (mem_range.1 ha)
  --> i : 0 < eta a;  j : ee 6 + 3e-3 < ee a;  right✝ : ee a + Q a 200 < 0
  linarith [single_le_sum (fun b _=>U0 b (s b)) ha,div_nonneg (add_nonneg i.le (zp a)) (n a).1.le]
lemma ons (x:Cf) : 2*(∑i,∑a∈range 6,U a ‖x i-vec (R a)‖) ≤ (∑i,∑j,W ‖x i-x j‖)+cc := by
  have k (m) : 2*(∑i,∑a∈range 6,X (6+m) a*O (X 5 m) (X (12+m) a) (‖x i-vec (R a)‖^2)) ≤ (∑i,∑j,O (X 5 m) (X 5 m) (‖x i-x j‖^2))+∑a∈range 6,∑b∈range 6,X (6+m) a*X (6+m) b*O (X (12+m) a) (X (12+m) b) (‖vec (R a)-vec (R b)‖^2) := by
    have a:=(I.s univ fun i _=>I.s (range 6) fun a _=>(IO' (xp 5 m) (xp (12+m) a) (x i) (vec (R a))).m (X (6+m) a)).m 2
    --> a : I (fun x_1 => 2 * ∑ i, ∑ i_1 ∈ range 6, X (6 + m) i_1 * (G (X 5 m) (x i) x_1 * G (X (12 + m) i_1) (vec (R i_1)) x_1)) (2 * ∑ i, ∑ i_1 ∈ range 6, X (6 + m) i_1 * O (X 5 m) (X (12 + m) i_1) (‖x i - vec (R i_1)‖ ^ 2))
    have b:=(I.s univ fun i _=>I.s univ fun j _=>IO' (xp 5 m) (xp 5 m) (x i) (x j)).add (I.s (range 6) fun a _=>I.s (range 6) fun b _=>(IO' (xp (12+m) a) (xp (12+m) b) (vec (R a)) (vec (R b))).m (X (6+m) a*X (6+m) b))
    --> b : I (fun x_1 => ∑ i, ∑ i_1, G (X 5 m) (x i) x_1 * G (X 5 m) (x i_1) x_1 + ∑ i ∈ range 6, ∑ i_1 ∈ range 6, X (6 + m) i * X (6 + m) i_1 * (G (X (12 + m) i) (vec (R i)) x_1 * G (X (12 + m) i_1) (vec (R i_1)) x_1)) (∑ i, ∑ i_1, O (X 5 m) (X 5 m) (‖x i - x i_1‖ ^ 2) + ∑ i ∈ range 6, ∑ i_1 ∈ range 6, X (6 + m) i * X (6 + m) i_1 * O (X (12 + m) i) (X (12 + m) i_1) (‖vec (R i) - vec (R i_1)‖ ^ 2))
    rw [←a.e,←b.e];refine integral_mono a.i b.i fun z=>?_
    --> z : Space
    --> ⊢ 2 * ∑ i, ∑ i_1 ∈ range 6, X (6 + m) i_1 * (G (X 5 m) (x i) z * G (X (12 + m) i_1) (vec (R i_1)) z) ≤ ∑ i, ∑ i_1, G (X 5 m) (x i) z * G (X 5 m) (x i_1) z + ∑ i ∈ range 6, ∑ i_1 ∈ range 6, X (6 + m) i * X (6 + m) i_1 * (G (X (12 + m) i) (vec (R i)) z * G (X (12 + m) i_1) (vec (R i_1)) z)
    have:=two_mul_le_add_sq (∑i,G (X 5 m) (x i) z) (∑a∈range 6,X (6+m) a*G (X (12+m) a) (vec (R a)) z)
    --> this : (2 * ∑ i, G (X 5 m) (x i) z) * ∑ a ∈ range 6, X (6 + m) a * G (X (12 + m) a) (vec (R a)) z ≤ (∑ i, G (X 5 m) (x i) z) ^ 2 + (∑ a ∈ range 6, X (6 + m) a * G (X (12 + m) a) (vec (R a)) z) ^ 2
    rw [mul_assoc,sq,sq,sum_mul_sum,sum_mul_sum,sum_mul_sum] at this
    --> this : 2 * ∑ i, ∑ j ∈ range 6, G (X 5 m) (x i) z * (X (6 + m) j * G (X (12 + m) j) (vec (R j)) z) ≤ ∑ i, ∑ j, G (X 5 m) (x i) z * G (X 5 m) (x j) z + ∑ i ∈ range 6, ∑ j ∈ range 6, X (6 + m) i * G (X (12 + m) i) (vec (R i)) z * (X (6 + m) j * G (X (12 + m) j) (vec (R j)) z)
    refine le_trans (le_of_eq ?_) (this.trans_eq ?_) <;> congr 1 <;> exact sum_congr rfl fun _ _=>sum_congr rfl fun _ _=>by ring
  refine le_trans (le_of_eq ?_) ((sum_le_sum (s:=range 6) fun m _=>mul_le_mul_of_nonneg_left (k m) (xp 4 m).le).trans_eq ?_)
  --> ⊢ … = ∑ i ∈ range 6, X 4 i * (2 * ∑ i_1, ∑ a ∈ range 6, X (6 + i) a * O (X 5 i) (X (12 + i) a) (‖x i_1 - vec (R a)‖ ^ 2))
  · simp only [U,mul_sum];symm;rw [sum_comm];refine sum_congr rfl fun i _=>?_
    --> i : N;  x✝ : i ∈ univ
    --> ⊢ ∑ x_1 ∈ range 6, ∑ i_1 ∈ range 6, X 4 x_1 * (2 * (X (6 + x_1) i_1 * O (X 5 x_1) (X (12 + x_1) i_1) (‖x i - vec (R i_1)‖ ^ 2))) = ∑ x_1 ∈ range 6, ∑ i_1 ∈ range 6, 2 * (X 4 i_1 * (X (6 + i_1) x_1 * O (X 5 i_1) (X (12 + i_1) x_1) (‖x i - vec (R x_1)‖ ^ 2)))
    rw [sum_comm];/-> ⊢ ∑ y ∈ range 6, ∑ x_1 ∈ range 6, X 4 x_1 * (2 * (X (6 + x_1) y * O (X 5 x_1) (X (12 + x_1) y) (‖x i - vec (R y)‖ ^ 2))) = … -/ exact sum_congr rfl fun _ _=>sum_congr rfl fun _ _=>by ring
  --> ⊢ ∑ i ∈ range 6, X 4 i * (∑ i_1, ∑ j, O (X 5 i) (X 5 i) (‖x i_1 - x j‖ ^ 2) + ∑ a ∈ range 6, ∑ b ∈ range 6, X (6 + i) a * X (6 + i) b * O (X (12 + i) a) (X (12 + i) b) (‖vec (R a) - vec (R b)‖ ^ 2)) = ∑ i, ∑ j, W ‖x i - x j‖ + cc
  · simp only [mul_add,sum_add_distrib,vd,cc];congr 1
    --> ⊢ ∑ x_1 ∈ range 6, X 4 x_1 * ∑ i, ∑ j, O (X 5 x_1) (X 5 x_1) (‖x i - x j‖ ^ 2) = ∑ i, ∑ j, W ‖x i - x j‖
    simp only [W,mul_sum];rw [sum_comm];/-> ⊢ ∑ y, ∑ x_1 ∈ range 6, ∑ i, X 4 x_1 * O (X 5 x_1) (X 5 x_1) (‖x y - x i‖ ^ 2) = ∑ i, ∑ j, ∑ m ∈ range 6, X 4 m * O (X 5 m) (X 5 m) (‖x i - x j‖ ^ 2) -/ exact sum_congr rfl fun i _=>sum_comm
instance : (volume:Measure Cf).IsAddHaarMeasure := Measure.pi.isAddHaarMeasure _
lemma barta {f g d:Cf→ℝ} (s:ContDiff ℝ (⊤:ℕ∞) f) (c:HasCompactSupport f) (t:ContDiff ℝ (⊤:ℕ∞) g) (v) (e:∀x,d x= -(fderiv ℝ g x v+g x^2)) : Integrable (fun x=>d x*f x^2)∧∫x,d x*f x^2 ≤ ∫x,fderiv ℝ f x v^2 := by
  have:=s.continuous;have:=t.continuous;have:=s.continuous_fderiv (by simp);have:=t.continuous_fderiv (by simp)
  --> this✝² : Continuous f;  this✝¹ : Continuous g;  this✝ : Continuous (fderiv ℝ f)
  --> this : Continuous (fderiv ℝ g)
  have i {w:Cf→ℝ} (h:Continuous w) : Integrable fun x=>w x*f x^2 := by simp only [sq,←mul_assoc];/-> ⊢ Integrable (fun x => w x * f x * f x) volume -/ exact ic c (by fun_prop) (by fun_prop)
  have a:Integrable fun x=>d x*f x^2 := i (by rw [funext e];/-> ⊢ Continuous fun x => -((fderiv ℝ g x) v + g x ^ 2) -/ fun_prop)
  have D (x) : fderiv ℝ (fun x=>f x^2) x v=2*fderiv ℝ f x v*f x := by rw [((s.differentiable (by simp) x).hasFDerivAt.pow 2).fderiv];simp;/-> ⊢ 2 * f x * (fderiv ℝ f x) v = 2 * (fderiv ℝ f x) v * f x -/ ring
  have b:Integrable fun x=>g x*fderiv ℝ (fun x=>f x^2) x v := by simp only [D,←mul_assoc];/-> ⊢ Integrable (fun x => g x * 2 * (fderiv ℝ f x) v * f x) volume -/ exact ic c (by fun_prop) (by fun_prop)
  have j:=i (w:=fun x=>fderiv ℝ g x v) (by fun_prop)
  --> j : Integrable (fun x => (fderiv ℝ g x) v * f x ^ 2) volume
  have p:=integral_mul_fderiv_eq_neg_fderiv_mul_of_integrable j b (i t.continuous) (fun x _=>t.differentiable (by simp) x) (fun x _=>(s.pow 2).differentiable (by simp) x)
  --> p : ∫ (x : Cf), g x * (fderiv ℝ (fun x => f x ^ 2) x) v = -∫ (x : Cf), (fderiv ℝ g x) v * f x ^ 2
  have q:=((II a).add (II b)).add (II j)
  --> q : I (fun x => d x * f x ^ 2 + g x * (fderiv ℝ (fun x => f x ^ 2) x) v + (fderiv ℝ g x) v * f x ^ 2) (((∫ (x : Cf), d x * f x ^ 2) + ∫ (x : Cf), g x * (fderiv ℝ (fun x => f x ^ 2) x) v) + ∫ (x : Cf), (fderiv ℝ g x) v * f x ^ 2)
  have l:=integral_mono q.i (ik s c v) fun x=>by simp only [e,D];/-> x : Cf  ⊢ -((fderiv ℝ g x) v + g x ^ 2) * f x ^ 2 + g x * (2 * (fderiv ℝ f x) v * f x) + (fderiv ℝ g x) v * f x ^ 2 ≤ (fderiv ℝ f x) v ^ 2 -/ linarith [sq_nonneg (fderiv ℝ f x v-g x*f x)]
  --> l : ∫ (x : Cf), d x * f x ^ 2 + g x * (fderiv ℝ (fun x => f x ^ 2) x) v + (fderiv ℝ g x) v * f x ^ 2 ≤ ∫ (x : Cf), (fderiv ℝ f x) v ^ 2
  rw [q.e] at l;/-> l : ((∫ (x : Cf), d x * f x ^ 2) + ∫ (x : Cf), …) + ∫ (x : Cf), (fderiv ℝ g x) v * f x ^ 2 ≤ ∫ (x : Cf), (fderiv ℝ f x) v ^ 2 -/ exact ⟨a,by linarith⟩
def ss (e:ℝ) (a) (x:Space) := √(‖x-vec (R a)‖^2+e^2)
def hh (a) (s:ℝ) := X 0 a+X 1 a/(s+X 2 a)
def p1 (a s) := -(ph a s*hh a s/s)
def p2 (a s) := ph a s*(hh a s^2+X 1 a/(s+X 2 a)^2+hh a s/s)/s^2
def Φ (e x) := ∑a∈range 6,ph a (ss e a x)
def Φ1 (e) (k:Fin 3) (x:Space) := ∑a∈range 6,p1 a (ss e a x)*(x k-vec (R a) k)
def Φ2 (e) (k:Fin 3) (x:Space) := ∑a∈range 6,(p2 a (ss e a x)*(x k-vec (R a) k)^2+p1 a (ss e a x))
lemma Φp (e x) : 0<Φ e x := sum_pos (fun _ _=>pp _ _) (by simp)
lemma sp {e:ℝ} (h:0<e) (a x) : 0<ss e a x := by unfold ss;/-> ⊢ 0 < √(‖x - vec (R a)‖ ^ 2 + e ^ 2) -/ positivity
lemma bar {e:ℝ} (h:0<e) {f:Cf→ℝ} (s:ContDiff ℝ (⊤:ℕ∞) f) (c:HasCompactSupport f) (i k) : Integrable (fun x=> -(Φ2 e k (x i)/Φ e (x i))*f x^2)∧∫x,-(Φ2 e k (x i)/Φ e (x i))*f x^2 ≤ ∫x,fderiv ℝ f x (dir i k)^2 := by
  have n (a x) := (sp h a x).ne'
  --> n : ∀ (a : ℕ) (x : Space), ss e a x ≠ 0
  have m (a x) := (add_pos (sp h a x) (xp 2 a)).ne'
  --> m : ∀ (a : ℕ) (x : Space), ss e a x + X 2 a ≠ 0
  have s0 (a) : ContDiff ℝ (⊤:ℕ∞) (ss e a) := ((sn _).add contDiff_const).sqrt fun x=>by positivity
  have s1:ContDiff ℝ (⊤:ℕ∞) (Φ e) := ContDiff.sum fun a _=>by unfold ph;/-> a : ℕ;  x✝ : a ∈ range 6  ⊢ ContDiff ℝ ↑⊤ fun x => rexp (pa 3 a - X 0 a * ss e a x - X 1 a * log (ss e a x + X 2 a)) -/ fun_prop (disch:=exact m a)
  have s2:ContDiff ℝ (⊤:ℕ∞) (Φ1 e k) := ContDiff.sum fun a _=>by unfold p1 ph hh;/-> a : ℕ;  x✝ : a ∈ range 6  ⊢ ContDiff ℝ ↑⊤ fun x => -(rexp (pa 3 a - X 0 a * ss e a x - X 1 a * log (ss e a x + X 2 a)) * (X 0 a + X 1 a / (ss e a x + X 2 a)) / ss e a x) * (x.ofLp k - (vec (R a)).ofLp k) -/ fun_prop (disch:=first|exact m a|exact n a)
  have t:ContDiff ℝ (⊤:ℕ∞) fun x:Cf=>Φ1 e k (x i)/Φ e (x i) := ContDiff.div (by fun_prop) (by fun_prop) fun x=>(Φp _ _).ne'
  refine barta s c t _ fun x=>?_
  --> x : Cf
  --> ⊢ -(Φ2 e k (x i) / Φ e (x i)) = -((fderiv ℝ (fun x => Φ1 e k (x i) / Φ e (x i)) x) (dir i k) + (Φ1 e k (x i) / Φ e (x i)) ^ 2)
  have z:x i+(0:ℝ)•ek k=x i := by simp
  have ds (a) : HasDerivAt (fun t:ℝ=>ss e a (x i+t•ek k)) ((x i k-vec (R a) k)/ss e a (x i)) 0 := (((dn (x i) (vec (R a)) k).add_const (e^2)).sqrt (by positivity)).congr_deriv (by rw [z,mul_div_mul_left _ _ two_ne_zero];/-> a : ℕ  ⊢ ((x i).ofLp k - (vec (R a)).ofLp k) / √(‖x i - vec (R a)‖ ^ 2 + e ^ 2) = ((x i).ofLp k - (vec (R a)).ofLp k) / ss e a (x i) -/ rfl)
  have dp (a) : HasDerivAt (fun t:ℝ=>ph a (ss e a (x i+t•ek k))) (p1 a (ss e a (x i))*(x i k-vec (R a) k)) 0 := ((((ds a).const_mul (X 0 a)).const_sub (pa 3 a)).fun_sub ((((ds a).add_const (X 2 a)).log (m _ _)).const_mul (X 1 a))).exp.congr_deriv (by simp only [z,p1,ph,hh];/-> a : ℕ  ⊢ rexp (pa 3 a - X 0 a * ss e a (x i) - X 1 a * log (ss e a (x i) + X 2 a)) * (-(X 0 a * (((x i).ofLp k - (vec (R a)).ofLp k) / ss e a (x i))) - X 1 a * (((x i).ofLp k - (vec (R a)).ofLp k) / ss e a (x i) / (ss e a (x i) + X 2 a))) = -(rexp (pa 3 a - X 0 a * ss e a (x i) - X 1 a * log (ss e a (x i) + X 2 a)) * (X 0 a + X 1 a / (ss e a (x i) + X 2 a)) / ss e a (x i)) * ((x i).ofLp k - (vec (R a)).ofLp k) -/ ring)
  have d0:HasDerivAt (fun t:ℝ=>Φ e (x i+t•ek k)) (Φ1 e k (x i)) 0 := HasDerivAt.fun_sum fun a _=>dp a
  have d1:HasDerivAt (fun t:ℝ=>Φ1 e k (x i+t•ek k)) (Φ2 e k (x i)) 0 := HasDerivAt.fun_sum fun a _=>by
    --> a : ℕ;  x✝ : a ∈ range 6
    --> ⊢ HasDerivAt (fun t => p1 a (ss e a (x i + t • ek k)) * ((x i + t • ek k).ofLp k - (vec (R a)).ofLp k)) (p2 a (ss e a (x i)) * ((x i).ofLp k - (vec (R a)).ofLp k) ^ 2 + p1 a (ss e a (x i))) 0
    have l:HasDerivAt (fun t:ℝ=>(x i+t•ek k) k-vec (R a) k) 1 0 := by simpa [ek] using (hasDerivAt_id' (0:ℝ)).const_add (x i k)
    refine ((((dp a).fun_mul (((hasDerivAt_const _ (X 1 a)).fun_div ((ds a).add_const (X 2 a)) (m _ _)).const_add (X 0 a))).fun_div (ds a) (n _ _)).fun_neg.fun_mul l).congr_deriv ?_
    have:=n a (x i);have:=m a (x i)
    --> this✝ : ss e a (x i) ≠ 0;  this : ss e a (x i) + X 2 a ≠ 0  ⊢ (long)
    simp only [z,p1,p2,hh];field_simp;ring
  have d:=d1.fun_div d0 (Φp _ _).ne'
  --> d : HasDerivAt (fun y => Φ1 e k (x i + y • ek k) / Φ e (x i + y • ek k)) ((Φ2 e k (x i) * Φ e (x i + 0 • ek k) - Φ1 e k (x i + 0 • ek k) * Φ1 e k (x i)) / Φ e (x i + 0 • ek k) ^ 2) 0
  rw [z] at d
  --> d : HasDerivAt … ((Φ2 e k (x i) * Φ e (x i) - Φ1 e k (x i) * Φ1 e k (x i)) / Φ e (x i) ^ 2) 0
  rw [ld t (x:=x) (v:=dir i k) (d.congr_of_eventuallyEq (.of_forall fun t=>by simp [dir]))]
  --> ⊢ -(Φ2 e k (x i) / Φ e (x i)) = -((Φ2 e k (x i) * Φ e (x i) - Φ1 e k (x i) * Φ1 e k (x i)) / Φ e (x i) ^ 2 + (Φ1 e k (x i) / Φ e (x i)) ^ 2)
  have:=Φp e (x i);field_simp;/-> this : 0 < Φ e (x i)  ⊢ -(Φ2 e k (x i) * Φ e (x i)) = -(Φ2 e k (x i) * Φ e (x i) - Φ1 e k (x i) ^ 2 + Φ1 e k (x i) ^ 2) -/ ring
lemma near {e:ℝ} (h:0<e) (k:e<0.000001) (x) : Near x (ss e · x) := fun a=>
  ⟨sp h a x,le_sqrt_of_sq_le (by nlinarith),sqrt_le_iff.2 ⟨by positivity,by nlinarith [norm_nonneg (x-vec (R a))]⟩⟩
lemma ptw (F:Facts) {e:ℝ} (h:0<e) (k:e<0.000001) (x) : (∑k,Φ2 e k x)/Φ e x ≤ 2*((∑a∈range 6,U a (ss e a x))-(∑a∈range 6,Z a/ss e a x)-ee 6) := by
  rw [div_le_iff₀ (Φp _ _),←sub_nonneg];refine (mul_nonneg (loc F (near h k x)) two_pos.le).trans ?_
  --> ⊢ (Loc fun x_1 => ss e x_1 x) * 2 ≤ … * Φ e x - ∑ k, Φ2 e k x
  rw [Loc,sum_mul]
  --> ⊢ ∑ i ∈ range 6, ph i (ss e i x) * (ee i - ee 6 + ∑ b ∈ range 6, U b (ss e b x) - U i (ss e i x) + (eta i + Z i) / ss e i x - ∑ b ∈ range 6, Z b / ss e b x) * 2 ≤ …
  unfold Φ Φ2;rw [sum_comm,mul_sum,←sum_sub_distrib];refine sum_le_sum fun a ha=>?_
  --> a : ℕ;  ha : a ∈ range 6
  --> ⊢ ph a (ss e a x) * (ee a - ee 6 + ∑ b ∈ range 6, U b (ss e b x) - U a (ss e a x) + (eta a + Z a) / ss e a x - ∑ b ∈ range 6, Z b / ss e b x) * 2 ≤ … * ph a (ss e a x) - ∑ x_1, (p2 a (ss e a x) * (x.ofLp x_1 - (vec (R a)).ofLp x_1) ^ 2 + p1 a (ss e a x))
  have p:=sp h a x
  --> p : 0 < ss e a x
  have r:∑k,(x k-vec (R a) k)^2 ≤ ss e a x^2 := by rw [ss,sq_sqrt (by positivity),ns];/-> ⊢ ∑ k, (x.ofLp k - (vec (R a)).ofLp k) ^ 2 ≤ ∑ k, (x - vec (R a)).ofLp k ^ 2 + e ^ 2 -/ simp [sq_nonneg]
  dsimp only
  generalize ss e a x=s at *
  --> s : ℝ;  p : 0 < s;  r : ∑ k, (x.ofLp k - (vec (R a)).ofLp k) ^ 2 ≤ s ^ 2
  --> ⊢ ph a s * (… - U a s + (eta a + Z a) / s - ∑ b ∈ range 6, Z b / ss e b x) * 2 ≤ … * ph a s - ∑ x_1, (p2 a s * … + p1 a s)
  have q:0 ≤ p2 a s := by unfold p2 hh ph X;/-> ⊢ 0 ≤ rexp (pa 3 a - rexp (pa 0 a) * s - rexp (pa 1 a) * log (s + rexp (pa 2 a))) * ((rexp (pa 0 a) + rexp (pa 1 a) / (s + rexp (pa 2 a))) ^ 2 + rexp (pa 1 a) / (s + rexp (pa 2 a)) ^ 2 + (rexp (pa 0 a) + rexp (pa 1 a) / (s + rexp (pa 2 a))) / s) / s ^ 2 -/ positivity
  have i:p2 a s*s^2+3*p1 a s=2*ph a s*(Q a s-(eta a+Z a)/s) := by
    have:=xp 2 a;unfold p2 p1 Q eta hh;field_simp;/-> this : 0 < X 2 a  ⊢ ph a s * X 2 a * (s * ((X 0 a * (s + X 2 a) + X 1 a) ^ 2 + X 1 a) + (s + X 2 a) * (X 0 a * (s + X 2 a) + X 1 a) + -((s + X 2 a) * (X 0 a * (s + X 2 a) + X 1 a) * 3)) = ph a s * (s * (X 1 a * ((s + X 2 a) * 2 + X 2 a) + X 2 a * (X 0 a * (s + X 2 a) + X 1 a) ^ 2) - (s + X 2 a) ^ 2 * 2 * (X 0 a * X 2 a + X 1 a - X 2 a * Z a + X 2 a * Z a)) -/ ring
  simp only [Fin.sum_univ_three] at r ⊢
  --> r : (x.ofLp 0 - (vec (R a)).ofLp 0) ^ 2 + (x.ofLp 1 - (vec (R a)).ofLp 1) ^ 2 + (x.ofLp 2 - (vec (R a)).ofLp 2) ^ 2 ≤ s ^ 2
  --> ⊢ … ≤ 2 * (∑ b ∈ range 6, U b (ss e b x) - ∑ b ∈ range 6, Z b / ss e b x - ee 6) * ph a s - (p2 a s * (x.ofLp 0 - (vec (R a)).ofLp 0) ^ 2 + p1 a s + (p2 a s * (x.ofLp 1 - (vec (R a)).ofLp 1) ^ 2 + p1 a s) + (p2 a s * (x.ofLp 2 - (vec (R a)).ofLp 2) ^ 2 + p1 a s))
  linarith [mul_le_mul_of_nonneg_left r q,mul_le_mul_of_nonneg_left (QU F (mem_range.1 ha) p.le) (pp a s).le]
lemma dom {f w:Cf→ℝ} (s:Continuous f) (c:HasCompactSupport f) (h:Integrable fun x:Cf=>(∏k,G 1 0 (x k))*w x) : Integrable fun x=>f x^2*w x := by
  have p (x:Cf) : (∏k,G 1 0 (x k))≠0 := by unfold G;/-> ⊢ ∏ k, rexp (-1 * ‖x k - 0‖ ^ 2) ≠ 0 -/ positivity
  have a:Continuous fun x=>f x/(∏k,G 1 0 (x k))*f x := (s.div (by unfold G;fun_prop) p).mul s
  obtain ⟨C,b⟩:=a.bounded_above_of_compact_support c.mul_left
  --> C : ℝ;  b : ∀ (x : Cf), ‖(f x / ∏ k, G 1 0 (x k)) * f x‖ ≤ C
  refine (h.bdd_mul a.aestronglyMeasurable (.of_forall b)).congr (.of_forall fun x=>?_)
  --> x : Cf
  --> ⊢ (fun x => (f x / ∏ k, G 1 0 (x k)) * f x * ((∏ k, G 1 0 (x k)) * w x)) x = (fun x => f x ^ 2 * w x) x
  have:=p x;dsimp only;/-> this : ∏ k, G 1 0 (x k) ≠ 0  ⊢ (f x / ∏ k, G 1 0 (x k)) * f x * ((∏ k, G 1 0 (x k)) * w x) = f x ^ 2 * w x -/ field_simp
lemma dist' : ∀ᵐx:Cf,∀i j,i≠j→x i≠x j := by
  simp only [ae_all_iff];intro i j h
  --> i j : N;  h : i ≠ j  ⊢ ∀ᵐ (a : Cf), a i ≠ a j
  let L:Cf→ₗ[ℝ]Space := LinearMap.proj (R:=ℝ) (φ:=fun _:N=>Space) i-LinearMap.proj j
  have:=Measure.addHaar_submodule volume L.ker fun e=>by
    --> e : L.ker = ⊤  ⊢ False
    have:dir i 0∈L.ker := by rw [e];/-> ⊢ dir i 0 ∈ ⊤ -/ trivial
    simp [L,dir,ek,h.symm] at this
  --> this : volume ↑L.ker = 0
  filter_upwards [measure_eq_zero_iff_ae_notMem.1 this] with x k
  --> x : Cf;  k : x ∉ ↑L.ker  ⊢ x i ≠ x j
  simpa [L,sub_eq_zero] using k
lemma lower (F:Facts) {f} (h:mol.IsState f) : 12*ee 6-cc/2-6*W 0+nr ≤ mol.energy f := by
  obtain ⟨s,c,_,n⟩:=h
  --> s : ContDiff ℝ (↑⊤) f;  c : HasCompactSupport f;  left✝ : mol.Allowed f
  --> n : ∫ (x : Fin 12 → Space), f x ^ 2 = 1
  have n:=I.of n one_pos
  --> n : I (fun x => f x ^ 2) 1
  have sc:=s.continuous
  --> sc : Continuous f
  have a (i:N) (q:Space) : Integrable fun x=>f x^2*‖x i-q‖⁻¹ := by
    apply dom sc c
    --> ⊢ Integrable (fun x => (∏ k, G 1 0 (x k)) * ‖x i - q‖⁻¹) volume
    have:Integrable fun x:Cf=>∏k,(G 1 0 (x k)*if k=i then ‖x k-q‖⁻¹ else 1) := Integrable.fintype_prod (f:=fun k y=>G 1 0 y*if k=i then ‖y-q‖⁻¹ else 1) fun k=>by
      --> k : N  ⊢ Integrable (fun y => G 1 0 y * if k = i then ‖y - q‖⁻¹ else 1) volume
      split_ifs;/-> h✝ : k = i  ⊢ Integrable (fun y => G 1 0 y * ‖y - q‖⁻¹) volume -/ exacts [(IC one_pos 0 q).i,(IG one_pos 0).i.mul_const 1]
    simpa only [prod_mul_distrib,prod_ite_eq',mem_univ,if_true] using this
  have b (i j:N) : Integrable fun x=>f x^2*‖x i-x j‖⁻¹ := by
    by_cases h:i=j
    --> h : i = j
    · simp [h]
    --> h : ¬i = j
    exact dom sc c (Itwo h (fun _=>IG one_pos 0) ((IE one_pos one_pos 0 0).c (fun _=>(mul_assoc _ _ _).symm) rfl)).i
  have v:=(Ipot (fun i j=>II (b i j)) (fun i c=>II (a i _)) n).i
  --> v : Integrable (fun x => mol.potential x * f x ^ 2) volume
  let D (i:N) (b e) (x:Cf) := f x^2*‖x i-vec (R b)‖⁻¹-f x^2*(ss e b (x i))⁻¹
  have d (i b) : (∀e,Integrable (D i b e))∧Tendsto (fun e=>∫x,D i b e x) (𝓝 0) (𝓝 0) := by
    have z:∀ᵐx:Cf,0<‖x i-vec (R b)‖ := (Measure.ae_eval_ne (fun _:N=>(volume:Measure Space)) i (vec (R b))).mono fun x h=>norm_pos_iff.2 (sub_ne_zero.2 h)
    have m (e) : AEStronglyMeasurable (D i b e) volume := Measurable.aestronglyMeasurable (by unfold D ss;/-> e : ℝ  ⊢ Measurable fun x => f x ^ 2 * ‖x i - vec (R b)‖⁻¹ - f x ^ 2 * (√(‖x i - vec (R b)‖ ^ 2 + e ^ 2))⁻¹ -/ fun_prop)
    have l (e) : ∀ᵐx,‖D i b e x‖ ≤ f x^2*‖x i-vec (R b)‖⁻¹ := z.mono fun x h=>by
      --> e : ℝ;  x : Cf;  h : 0 < ‖x i - vec (R b)‖  ⊢ ‖D i b e x‖ ≤ f x ^ 2 * ‖x i - vec (R b)‖⁻¹
      have:‖x i-vec (R b)‖ ≤ ss e b (x i) := le_sqrt_of_sq_le (by nlinarith)
      unfold D;rw [norm_of_nonneg (sub_nonneg.2 (by gcongr))];/-> ⊢ f x ^ 2 * ‖x i - vec (R b)‖⁻¹ - f x ^ 2 * (ss e b (x i))⁻¹ ≤ f x ^ 2 * ‖x i - vec (R b)‖⁻¹ -/ exact sub_le_self _ (by unfold ss;/-> ⊢ 0 ≤ f x ^ 2 * (√(‖x i - vec (R b)‖ ^ 2 + e ^ 2))⁻¹ -/ positivity)
    refine ⟨fun e=>(a i _).mono' (m e) (l e),(continuous_of_dominated m l (a i _) (z.mono fun x h=>?_)).tendsto' 0 0 (by simp [D,ss])⟩
    --> x : Cf;  h : 0 < ‖x i - vec (R b)‖  ⊢ Continuous fun x_1 => D i b x_1 x
    unfold D ss;/-> ⊢ Continuous fun x_1 => f x ^ 2 * ‖x i - vec (R b)‖⁻¹ - f x ^ 2 * (√(‖x i - vec (R b)‖ ^ 2 + x_1 ^ 2))⁻¹ -/ fun_prop (disch:=intro e;/-> e : ℝ  ⊢ √(‖x i - vec (R b)‖ ^ 2 + e ^ 2) ≠ 0 -/ positivity)
  have t:=(tendsto_finset_sum univ fun i _=>tendsto_finset_sum (range 6) fun b _=>(d i b).2.const_mul (Z b)).const_add (mol.energy f)
  --> t : Tendsto (fun x => mol.energy f + ∑ c, ∑ c_1 ∈ range 6, Z c_1 * ∫ (x_1 : Cf), D c c_1 x x_1) (𝓝 0) (𝓝 (mol.energy f + ∑ c, ∑ c ∈ range 6, Z c * 0))
  simp only [mul_zero,sum_const_zero,add_zero] at t
  --> t : Tendsto … (𝓝 0) (𝓝 (mol.energy f))
  refine ge_of_tendsto (t.mono_left (nhdsWithin_le_nhds (s:=Set.Ioi 0))) ?_
  --> ⊢ ∀ᶠ (c : ℝ) in 𝓝[>] 0, 12 * ee 6 - cc / 2 - 6 * W 0 + nr ≤ mol.energy f + ∑ c_1, ∑ c_2 ∈ range 6, Z c_2 * ∫ (x : Cf), D c_1 c_2 c x
  filter_upwards [Ioo_mem_nhdsGT (show (0:ℝ)<0.000001 by norm_num)] with e ⟨h,k⟩
  --> e : ℝ;  h : 0 < e;  k : e < 1e-6
  --> ⊢ 12 * ee 6 - cc / 2 - 6 * W 0 + nr ≤ mol.energy f + ∑ c, ∑ c_1 ∈ range 6, Z c_1 * ∫ (x : Cf), D c c_1 e x
  have q:=(((I.s univ fun i _=>I.s univ fun k _=>II (bar h s c i k).1).m (1/2)).add (II v)).add (I.s univ fun i _=>I.s (range 6) fun b _=>(II ((d i b).1 e)).m (Z b))
  --> q : I (fun x => 1 / 2 * ∑ i, ∑ i_1, -(Φ2 e i_1 (x i) / Φ e (x i)) * f x ^ 2 + mol.potential x * f x ^ 2 + ∑ i, ∑ i_1 ∈ range 6, Z i_1 * D i i_1 e x) (((1 / 2 * ∑ i, ∑ i_1, ∫ (x : Cf), -(Φ2 e i_1 (x i) / Φ e (x i)) * f x ^ 2) + ∫ (x : Cf), mol.potential x * f x ^ 2) + ∑ i, ∑ i_1 ∈ range 6, Z i_1 * ∫ (x : Cf), D i i_1 e x)
  have r:=n.m (12*ee 6-cc/2-6*W 0+nr)
  --> r : I (fun x => (12 * ee 6 - cc / 2 - 6 * W 0 + nr) * f x ^ 2) ((12 * ee 6 - cc / 2 - 6 * W 0 + nr) * 1)
  have l:=integral_mono_ae r.i q.i (dist'.mono fun x hx=>by
    --> x : Cf;  hx : ∀ (i j : N), i ≠ j → x i ≠ x j
    --> ⊢ (fun x => (12 * ee 6 - cc / 2 - 6 * W 0 + nr) * f x ^ 2) x ≤ (fun x => 1 / 2 * ∑ i, ∑ i_1, -(Φ2 e i_1 (x i) / Φ e (x i)) * f x ^ 2 + mol.potential x * f x ^ 2 + ∑ i, ∑ i_1 ∈ range 6, Z i_1 * D i i_1 e x) x
    have A:=sum_le_sum (s:=univ) fun i _=>ptw F h k (x i)
    --> A : ∑ i, (∑ k, Φ2 e k (x i)) / Φ e (x i) ≤ ∑ i, 2 * (∑ a ∈ range 6, U a (ss e a (x i)) - ∑ a ∈ range 6, Z a / ss e a (x i) - ee 6)
    have B:=sum_le_sum (s:=univ) fun i _=>sum_le_sum (s:=range 6) fun a _=>Um a (norm_nonneg _) (near h k (x i) a).2.1
    --> B : ∑ i, ∑ i_1 ∈ range 6, U i_1 (ss e i_1 (x i)) ≤ ∑ i, ∑ i_1 ∈ range 6, U i_1 ‖x i - vec (R i_1)‖
    have C:∑i,∑j,W ‖x i-x j‖ ≤ ∑i,∑j,(‖x i-x j‖⁻¹+if i=j then W 0 else 0) := sum_le_sum fun i _=>sum_le_sum fun j _=>by
      --> i : N;  x✝¹ : i ∈ univ;  j : N;  x✝ : j ∈ univ
      --> ⊢ W ‖x i - x j‖ ≤ ‖x i - x j‖⁻¹ + if i = j then W 0 else 0
      split_ifs with p
      --> p : i = j  ⊢ W ‖x i - x j‖ ≤ ‖x i - x j‖⁻¹ + W 0
      · simp [p]
      --> p : ¬i = j  ⊢ W ‖x i - x j‖ ≤ ‖x i - x j‖⁻¹ + 0
      · simpa using Wl F (norm_pos_iff.2 (sub_ne_zero.2 (hx i j p)))
    simp only [←mul_sum,sum_sub_distrib,sum_add_distrib,sum_ite_eq,mem_univ,if_true,sum_const,card_univ,Fintype.card_fin,nsmul_eq_mul,Nat.cast_ofNat] at A C
    --> A : … ≤ 2 * (∑ x_1, ∑ a ∈ range 6, U a (ss e a (x x_1)) - ∑ x_1, ∑ a ∈ range 6, Z a / ss e a (x x_1) - 12 * ee 6)
    --> C : ∑ i, ∑ j, W ‖x i - x j‖ ≤ ∑ x_1, ∑ x_2, ‖x x_1 - x x_2‖⁻¹ + 12 * W 0
    have E (i b) : Z b*D i b e x=(Z b*‖x i-vec (R b)‖⁻¹-Z b/ss e b (x i))*f x^2 := by unfold D;/-> ⊢ Z b * (f x ^ 2 * ‖x i - vec (R b)‖⁻¹ - f x ^ 2 * (ss e b (x i))⁻¹) = … -/ ring
    simp only [E,←sum_mul,←mul_assoc,←add_mul]
    --> ⊢ … ≤ (1 / 2 * ∑ i, ∑ i_1, -(Φ2 e i_1 (x i) / Φ e (x i)) + mol.potential x + ∑ i, ∑ i_1 ∈ range 6, (Z i_1 * ‖x i - vec (R i_1)‖⁻¹ - Z i_1 / ss e i_1 (x i))) * f x ^ 2
    refine mul_le_mul_of_nonneg_right ?_ (sq_nonneg _)
    --> ⊢ 12 * ee 6 - cc / 2 - 6 * W 0 + nr ≤ … + …
    simp only [pot,sum_neg_distrib,←sum_div,sum_sub_distrib]
    --> ⊢ 12 * ee 6 - cc / 2 - 6 * W 0 + nr ≤ 1 / 2 * -∑ x_1, (∑ i, Φ2 e i (x x_1)) / Φ e (x x_1) + ((∑ i, ∑ j, ‖x i - x j‖⁻¹) / 2 - ∑ i, ∑ a ∈ range 6, Z a * ‖x i - vec (R a)‖⁻¹ + nr) + (∑ x_1, ∑ x_2 ∈ range 6, Z x_2 * ‖x x_1 - vec (R x_2)‖⁻¹ - ∑ x_1, ∑ x_2 ∈ range 6, Z x_2 / ss e x_2 (x x_1))
    linarith [ons x])
  --> l : ∫ (x : Fin 12 → Space), (12 * ee 6 - cc / 2 - 6 * W 0 + nr) * f x ^ 2 ≤ ∫ (x : Fin 12 → Space), 1 / 2 * ∑ i, ∑ i_1, -(Φ2 e i_1 (x i) / Φ e (x i)) * f x ^ 2 + mol.potential x * f x ^ 2 + ∑ i, ∑ i_1 ∈ range 6, Z i_1 * D i i_1 e x
  rw [r.e,q.e] at l;rw [ens s c v]
  --> l : (12 * ee 6 - cc / 2 - 6 * W 0 + nr) * 1 ≤ ((1 / 2 * ∑ i, ∑ i_1, ∫ (x : Cf), …) + ∫ (x : Cf), mol.potential x * f x ^ 2) + ∑ i, ∑ i_1 ∈ range 6, Z i_1 * ∫ (x : Cf), D i i_1 e x
  --> ⊢ 12 * ee 6 - cc / 2 - 6 * W 0 + nr ≤ ((1 / 2 * ∑ i, ∑ k, ∫ (x : Cf), (fderiv ℝ f x) (dir i k) ^ 2) + ∫ (x : Fin 12 → Space), mol.potential x * f x ^ 2) + …
  linarith [sum_le_sum (s:=univ) fun i _=>sum_le_sum (s:=univ) fun k _=>(bar h s c i k).2]
theorem main : Facts → Claim (-41.847353) ∧ ¬Claim (-24.013943) :=
 fun F=>by
  --> ⊢ Claim (-41.847353) ∧ ¬Claim (-24.013943)
  obtain ⟨u,l,_⟩:=F.2.2.2.2.2.2.2
  --> u : ∑ i ∈ range 12, H1 i + (∑ i ∈ range 12, ∑ j ∈ range 12, H2 i j) / 2 + nr < -24.013943
  --> l : 12 * ee 6 - cc / 2 - 6 * W 0 + nr > -41.847353;  right✝ : True
  have b:∀y∈mol.energy '' {f|mol.IsState f},12*ee 6-cc/2-6*W 0+nr ≤ y := by rintro _ ⟨f,h,rfl⟩;/-> f : (Fin 12 → Space) → ℝ;  h : f ∈ {f | mol.IsState f}  ⊢ 12 * ee 6 - cc / 2 - 6 * W 0 + nr ≤ mol.energy f -/ exact lower F h
  have q:=(upper F ⟨_,b⟩).trans_lt u
  --> q : quantity < -24.013943
  refine ⟨l.le.trans (le_csInf ?_ b),not_le.2 q⟩
  --> ⊢ ((molecule 12 6 nuclei).energy '' {ψ | (molecule 12 6 nuclei).IsState ψ}).Nonempty
  by_contra h
  --> h : ¬((molecule 12 6 nuclei).energy '' {ψ | (molecule 12 6 nuclei).IsState ψ}).Nonempty  ⊢ False
  rw [quantity,Particles.groundEnergy,Set.not_nonempty_iff_eq_empty.1 h] at q
  --> q : sInf ∅ < -24.013943
  norm_num at q
```
